# BNH₅⁺ with bosons: bounds proved in Lean

## Problem

I want rigorous lower and upper bounds on the lowest energy, in hartree, that the following system would have if its 16 electrons were spinless bosons of the same mass and charge: the ion BNH₅⁺ (SMILES B[NH3+]). The lowest energy is the infimum of the spectrum, whether or not the particles stay together. The nuclei are fixed. The Hamiltonian is the nonrelativistic Coulomb one for point charges, with no other interaction. Energies include the repulsion of the fixed nuclei. The Lean file below gives their positions in bohr, and the masses in electron masses.

## Result

The exact value is between -173.40803 and -135.53914. The bounds differ by 22% of the size of the lower one.

## The claim in Lean 4

```lean
import Mathlib

open MeasureTheory

abbrev Space := EuclideanSpace ℝ (Fin 3)

/-- `N` quantum particles: their masses, their potential energy, and a condition on their wave function. -/
structure Particles (N : ℕ) where
  mass : Fin N → ℝ
  potential : (Fin N → Space) → ℝ
  Allowed : ((Fin N → Space) → ℝ) → Prop

def Particles.IsState {N : ℕ} (S : Particles N) (ψ : (Fin N → Space) → ℝ) : Prop :=
  ContDiff ℝ (⊤ : ℕ∞) ψ ∧ HasCompactSupport ψ ∧ S.Allowed ψ ∧ ∫ x, ψ x ^ 2 = 1

noncomputable def kinetic {N : ℕ} (mass : Fin N → ℝ) (ψ : (Fin N → Space) → ℝ)
    (x : Fin N → Space) : ℝ :=
  ∑ i, ∑ k, fderiv ℝ ψ x (Pi.single i (EuclideanSpace.single k 1)) ^ 2 / (2 * mass i)

noncomputable def Particles.energy {N : ℕ} (S : Particles N) (ψ : (Fin N → Space) → ℝ) : ℝ :=
  ∫ x, (kinetic S.mass ψ x + S.potential x * ψ x ^ 2)

noncomputable def Particles.groundEnergy {N : ℕ} (S : Particles N) : ℝ :=
  sInf (S.energy '' {ψ | S.IsState ψ})

/-- The Pauli principle for electrons, of which the first `up` have spin up and the rest spin down. -/
def Pauli {N : ℕ} (up : ℕ) (ψ : (Fin N → Space) → ℝ) : Prop :=
  ∀ i j : Fin N, i ≠ j → (i.val < up ↔ j.val < up) → ∀ x, ψ (x ∘ Equiv.swap i j) = -ψ x

/-- The Coulomb energy of electrons at `x`, among nuclei given as (charge, position). -/
noncomputable def coulomb {N : ℕ} (nuclei : List (ℝ × Space)) (x : Fin N → Space) : ℝ :=
  ∑ i, ((∑ j ∈ Finset.Iio i, 1 / ‖x i - x j‖) - (nuclei.map fun n => n.1 / ‖x i - n.2‖).sum)

/-- The Coulomb repulsion of the nuclei, with each pair counted once. -/
noncomputable def nuclearRepulsion : List (ℝ × Space) → ℝ
  | [] => 0
  | n :: rest => (rest.map fun m => n.1 * m.1 / ‖n.2 - m.2‖).sum + nuclearRepulsion rest

/-- `N` electrons, `up` of them with spin up, among fixed nuclei. -/
noncomputable def molecule (N up : ℕ) (nuclei : List (ℝ × Space)) : Particles N where
  mass _ := 1
  potential x := coulomb nuclei x + nuclearRepulsion nuclei
  Allowed := Pauli up

/-- The same particles, with a further condition on their wave function. -/
def Particles.restrict {N : ℕ} (S : Particles N) (P : ((Fin N → Space) → ℝ) → Prop) : Particles N :=
  { S with Allowed := fun ψ => S.Allowed ψ ∧ P ψ }

/-- The same particles, with `V` added to their potential energy. -/
def Particles.perturb {N : ℕ} (S : Particles N) (V : (Fin N → Space) → ℝ) : Particles N :=
  { S with potential := fun x => S.potential x + V x }

/-- The energy levels, by the min-max principle. They are counted from 0, with multiplicity. -/
noncomputable def Particles.level {N : ℕ} (S : Particles N) (k : ℕ) : ℝ :=
  sInf {E | ∃ ψ : Fin (k + 1) → (Fin N → Space) → ℝ, ∀ c : Fin (k + 1) → ℝ, ∑ a, c a ^ 2 = 1 →
    S.IsState (∑ a, c a • ψ a) ∧ S.energy (∑ a, c a • ψ a) ≤ E}

noncomputable def mean {N : ℕ} (f ψ : (Fin N → Space) → ℝ) : ℝ :=
  ∫ x, f x * ψ x ^ 2

/-- The value of `A` in the ground state, or its least value if there are several: the lower limit of
`A ψ` as the energy of `ψ` tends to the lowest. -/
noncomputable def Particles.groundValue {N : ℕ} (S : Particles N) (A : ((Fin N → Space) → ℝ) → ℝ) : ℝ :=
  sSup {a | ∃ ε > 0, ∀ ψ, S.IsState ψ → S.energy ψ ≤ S.groundEnergy + ε → a ≤ A ψ}

/-- Moving point charges, among any fixed nuclei. Particles with the same label are identical and have
the same spin projection. They are bosons if that label is in `bosons`, and otherwise fermions. -/
noncomputable def moving (N : ℕ) (mass charge : Fin N → ℝ) (label : Fin N → ℕ) (bosons : List ℕ)
    (fixed : List (ℝ × Space)) : Particles N where
  mass := mass
  potential x := (∑ i, ((∑ j ∈ Finset.Iio i, charge i * charge j / ‖x i - x j‖) +
    (fixed.map fun n => charge i * n.1 / ‖x i - n.2‖).sum)) + nuclearRepulsion fixed
  Allowed ψ := ∀ i j, i ≠ j → label i = label j →
    ∀ x, ψ (x ∘ Equiv.swap i j) = if label i ∈ bosons then ψ x else -ψ x

noncomputable def nuclei : List (ℝ × Space) :=
  [(5, !₂[0.013, 0.005, -1.743]), (7, !₂[0.009, 0.017, 1.194]), (1, !₂[-0.008, -2.036, -2.667]),
   (1, !₂[-0.01, 2.006, -2.747]), (1, !₂[1.305, -1.243, 1.932]), (1, !₂[-1.726, -0.625, 1.832]),
   (1, !₂[0.311, 1.756, 2.01])]

noncomputable def particles : Particles 16 :=
  moving 16
    (mass := ![1, 1, 1, 1, 1, 1, 1, 1, 1, 1, 1, 1, 1, 1, 1, 1])
    (charge := ![-1, -1, -1, -1, -1, -1, -1, -1, -1, -1, -1, -1, -1, -1, -1, -1])
    (label := ![0, 0, 0, 0, 0, 0, 0, 0, 0, 0, 0, 0, 0, 0, 0, 0])
    (bosons := [0]) (fixed := nuclei)

noncomputable def quantity : ℝ :=
  particles.groundEnergy

def Claim (bound : ℝ) : Prop :=
  bound ≤ quantity
```

## Numerical facts

These assertions were checked in ball arithmetic. The proof assumes them, as the proposition `Facts` about exact real numbers, with their definitions in the namespace `Numerics`. A body of `...` stands for an array in the certificate.

```python
bits = 64
def wa(c:Nat,k:Nat)->Real: ...
def al(c:Nat,k:Nat)->Real: ...
def qq(c:Nat,k:Nat)->Real: ...
def qt(c:Nat,k:Nat)->Real: ...
def sv(s:Nat)->Real: ...
def st(a:Nat,b:Nat)->Nat: ...
def ee()->Real: ...
def ZZ(c:Nat)->Nat: ...
def CN(c:Nat,k:Nat)->Nat: ...
def nb()->Nat: ...
def bt(a:Nat)->Real: ...
def bp(a:Nat,k:Nat)->Real: ...
def bc(i:Nat,a:Nat)->Real: ...
def KK(s:Real,r:Real)->Real:
    return 2/sqrt(pi)/sqrt(s)*boys(0,r/s)
def CR(c:Nat,k:Nat)->Real:
    return CN(c,k)/64000000-16
def CD(c:Nat,d:Nat)->Real:
    return sum((CR(c,k)-CR(d,k))**2 for k in range(3))
NR = sum(real(ZZ(c))*ZZ(d)/sqrt(CD(c,d)) for d in range(7) for c in range(d))
DD = sum(qq(c,k)*qq(d,l)*KK(qt(c,k)+qt(d,l),CD(c,d)) for c in range(10) for k in range(11) for d in range(10) for l in range(11))
LB = 16*ee()-DD/2+NR
def BD(a:Nat,b:Nat)->Real:
    return sum((bp(a,k)-bp(b,k))**2 for k in range(3))
@table(nb(),nb())
def SS(a:Nat,b:Nat)->Real:
    return exp(-BD(a,b)/(bt(a)+bt(b)))/sqrt(pi*(bt(a)+bt(b)))**3
@table(nb(),nb())
def WW(a:Nat,b:Nat)->Real:
    return bt(a)*bt(b)/(bt(a)+bt(b))
@table(nb(),nb(),3)
def PP(a:Nat,b:Nat,k:Nat)->Real:
    return (bt(b)*bp(a,k)+bt(a)*bp(b,k))/(bt(a)+bt(b))
@table(16)
def NN(i:Nat)->Real:
    return sum(bc(i,a)*bc(i,b)*SS(a,b) for a in range(nb()) for b in range(nb()))
def cf(i:Nat,a:Nat)->Real:
    return bc(i,a)/sqrt(NN(i))
@table(16,nb(),nb())
def DM(i:Nat,a:Nat,b:Nat)->Real:
    return cf(i,a)*cf(i,b)*SS(a,b)
@table(nb(),nb(),nb(),nb())
def G0(a:Nat,b:Nat,c:Nat,d:Nat)->Real:
    return KK(WW(a,b)+WW(c,d),sum((PP(a,b,k)-PP(c,d,k))**2 for k in range(3))) if a<=b and c<=d else 0
def GG(a:Nat,b:Nat,c:Nat,d:Nat)->Real:
    return G0(min(a,b),max(a,b),min(c,d),max(c,d))
def TT(i:Nat)->Real:
    return sum(DM(i,a,b)*(6/(bt(a)+bt(b))-4*BD(a,b)/(bt(a)+bt(b))**2) for a in range(nb()) for b in range(nb()))
def VV(i:Nat,c:Nat)->Real:
    return sum(DM(i,a,b)*KK(WW(a,b),sum((PP(a,b,k)-CR(c,k))**2 for k in range(3))) for a in range(nb()) for b in range(nb()))
@table(16,nb(),nb())
def JP(i:Nat,c:Nat,d:Nat)->Real:
    return sum(DM(i,a,b)*GG(a,b,c,d) for a in range(nb()) for b in range(nb()))
def JF(i:Nat,j:Nat)->Real:
    return sum(DM(j,c,d)*JP(i,c,d) for c in range(nb()) for d in range(nb()))
UB = sum(TT(i)/2 for i in range(16))+(sum(sum(JF(i,j) for j in range(i))-sum(ZZ(c)*VV(i,c) for c in range(10)) for i in range(16))+NR)
def RN(i:Nat)->Nat:
    return i*i//4
@table(92000)
def RR(i:Nat)->Real:
    return RN(i)/64000000
def ph(m:Nat,c:Nat,r:Real)->Real:
    return sum(wa(c,k)*al(c,k)**m*exp(-al(c,k)*r) for k in range(22))
@table(10,92000,3)
def PT(c:Nat,i:Nat,m:Nat)->Real:
    return ph(m,c,RR(i))
def pk(q:Real,s:Real,r:Real)->Real:
    return 0 if q<=0 else q*KK(s,r**2)
@table(10,64,23000)
def Up(c:Nat,s:Nat,i:Nat)->Real:
    return sum(pk(qq(c,k),sv(s)+qt(c,k),RR(4*i)) for k in range(11))
@table(10,64,23000)
def Um(c:Nat,s:Nat,i:Nat)->Real:
    return sum(pk(-qq(c,k),sv(s)+qt(c,k),RR(4*i)) for k in range(11))
def UL(c:Nat,s:Nat,a:Nat,b:Nat)->Real:
    return Up(c,s,(b+3)//4)-Um(c,s,a//4)
@table(64)
def SE(s:Nat)->Real:
    return KK(sv(s)+sv(s),0)/2+ee()
def sl(d:Nat,s:Nat,L:Real,W:Real,p:Real,q:Real,a:Nat,b:Nat)->Nat:
    w = UL(d,s,a,b)+W
    f = PT(d,a,0)+q
    n = PT(d,b,1)-ZZ(d)*f
    m = L-PT(d,a,2)/2+min(w*(PT(d,b,0)+p),w*f)
    return 1 if 0<=n+m*RR(b) and 0<=n+m*RR(a) else 0
def sls(n:Nat,d:Nat,s:Nat,L:Real,W:Real,p:Real,q:Real,a:Nat,b:Nat)->Nat:
    return 0 if n==0 else (1 if sl(d,s,L,W,p,q,a,b)==1 or (a+1<b and sls(n-1,d,s,L,W,p,q,a,(a+b)//2)==1 and sls(n-1,d,s,L,W,p,q,(a+b)//2,b)==1) else 0)
def bis(n:Nat,v:Nat,a:Nat,h:Nat)->Nat:
    return a if n==0 else bis(n-1,v,a+h if RN(a+h)*RN(a+h)<=v else a,h//2)
def mn(x:Nat,h:Nat,c:Nat)->Nat:
    return ((x-c)+(c-(x+h)))*((x-c)+(c-(x+h)))
def mx(x:Nat,h:Nat,c:Nat)->Nat:
    return max(x+h-c,c-x)*max(x+h-c,c-x)
def dmin(x:Nat,y:Nat,z:Nat,h:Nat,c:Nat)->Nat:
    return mn(x,h,CN(c,0))+mn(y,h,CN(c,1))+mn(z,h,CN(c,2))
def dmax(x:Nat,y:Nat,z:Nat,h:Nat,c:Nat)->Nat:
    return mx(x,h,CN(c,0))+mx(y,h,CN(c,1))+mx(z,h,CN(c,2))
def near(n:Nat,x:Nat,y:Nat,z:Nat,h:Nat,d:Nat)->Nat:
    return d if n==0 else near(n-1,x,y,z,h,n if dmin(x,y,z,h,n)<dmin(x,y,z,h,d) else d)
def leaf(x:Nat,y:Nat,z:Nat,h:Nat)->Nat:
    @table(10)
    def a(c:Nat)->Nat:
        return bis(17,dmin(x,y,z,h,c),0,65536)
    @table(10)
    def b(c:Nat)->Nat:
        return bis(17,dmax(x,y,z,h,c),0,65536)+1
    d = near(6,x,y,z,h,0)
    s = st((a(0)+b(0))//500,(a(1)+b(1))//500)
    return 1 if (d<10 and s<64 and all(RN(a(c))*RN(a(c))<=dmin(x,y,z,h,c) and dmax(x,y,z,h,c)+1<=RN(b(c))*RN(b(c)) for c in range(10))
      and sum(0 if c==d or ZZ(c)==0 or 0<RN(a(c)) else 1 for c in range(10))==0
      and sls(20,d,s,sum(0 if c==d else PT(c,b(c),1)/RR(b(c))-PT(c,a(c),2)/2 for c in range(10)),
        sum(0 if c==d else UL(c,s,a(c),b(c))-(0 if ZZ(c)==0 else ZZ(c)/RR(a(c))) for c in range(10))-SE(s),
        sum(0 if c==d else PT(c,b(c),0) for c in range(10)),sum(0 if c==d else PT(c,a(c),0) for c in range(10)),a(d),b(d))==1) else 0
def tree(n:Nat,x:Nat,y:Nat,z:Nat,h:Nat)->Nat:
    return 0 if n==0 else (1 if leaf(x,y,z,h)==1 or (tree(n-1,x,y,z,(h+1)//2)==1 and tree(n-1,x,y,z+(h+1)//2,(h+1)//2)==1 and tree(n-1,x,y+(h+1)//2,z,(h+1)//2)==1 and tree(n-1,x,y+(h+1)//2,z+(h+1)//2,(h+1)//2)==1 and tree(n-1,x+(h+1)//2,y,z,(h+1)//2)==1 and tree(n-1,x+(h+1)//2,y,z+(h+1)//2,(h+1)//2)==1 and tree(n-1,x+(h+1)//2,y+(h+1)//2,z,(h+1)//2)==1 and tree(n-1,x+(h+1)//2,y+(h+1)//2,z+(h+1)//2,(h+1)//2)==1) else 0)
def top(i:Nat)->Nat:
    return tree(13,i%64*32000000,i//64%64*32000000,i//4096*32000000,32000000)
assert ZZ(0)==5 and ZZ(1)==7 and ZZ(2)==1 and ZZ(3)==1 and ZZ(4)==1 and ZZ(5)==1 and ZZ(6)==1 and ZZ(7)==0 and ZZ(8)==0 and ZZ(9)==0 and CN(0,0)==1024832000 and CN(0,1)==1024320000 and CN(0,2)==912448000 and CN(1,0)==1024576000 and CN(1,1)==1025088000 and CN(1,2)==1100416000 and CN(2,0)==1023488000 and CN(2,1)==893696000 and CN(2,2)==853312000 and CN(3,0)==1023360000 and CN(3,1)==1152384000 and CN(3,2)==848192000 and CN(4,0)==1107520000 and CN(4,1)==944448000 and CN(4,2)==1147648000 and CN(5,0)==913536000 and CN(5,1)==984000000 and CN(5,2)==1141248000 and CN(6,0)==1043904000 and CN(6,1)==1136384000 and CN(6,2)==1152640000 and CN(7,0)==1024704000 and CN(7,1)==1024704000 and CN(7,2)==1004800000 and CN(8,0)==1024000000 and CN(8,1)==1024000000 and CN(8,2)==1184000000 and CN(9,0)==1024000000 and CN(9,1)==1024000000 and CN(9,2)==825600000
assert all(0<=wa(c,k) and 0<=al(c,k) for c in range(10) for k in range(22))
assert all(0<qt(c,k) for c in range(10) for k in range(11))
assert all(0<sv(s) for s in range(64))
assert 0<wa(0,21) and al(0,21)==0
assert all(0<bt(a) for a in range(nb()))
assert all(0<NN(i) for i in range(16))
FW = sum(-Um(c,63,14000)-ZZ(c)/RR(56000) for c in range(10))-SE(63)
assert 0<=FW and sum(PT(c,56000,2)/2 for c in range(10))<=FW*wa(0,21)
assert -173.40803<=show(LB) and show(UB)< -135.53914
assert all(top(i)==1 for i in range(262144))
```

## Proof

Comments that start with `-->` or `/->` are Lean's own output: what is new in the first goal and its hypotheses before the next tactic, apart from very long entries. In them, … is a subterm that hasn't changed since that goal or hypothesis was last shown.

```lean
noncomputable section
open MeasureTheory Real Set Numerics Filter Topology
def HI {α} [MeasureSpace α] (f : α → ℝ) (v : ℝ) := Integrable f ∧ ∫ x, f x = v
section
variable {α : Type} [MeasureSpace α] {f h : α → ℝ} {v w : ℝ}
lemma HI.of (e : ∫ x, f x = v) (p : v ≠ 0) : HI f v := ⟨Integrable.of_integral_ne_zero (e ▸ p), e⟩
lemma HI.add (a : HI f v) (b : HI h w) : HI (fun x => f x + h x) (v+w) := ⟨a.1.add b.1, by rw [integral_add a.1 b.1,a.2,b.2]⟩
lemma HI.sub (a : HI f v) (b : HI h w) : HI (fun x => f x - h x) (v-w) := ⟨a.1.sub b.1, by rw [integral_sub a.1 b.1,a.2,b.2]⟩
lemma HI.mul (a : HI f v) (c : ℝ) : HI (fun x => c*f x) (c*v) := ⟨a.1.const_mul c, by rw [integral_const_mul,a.2]⟩
lemma HI.div (a : HI f v) (c : ℝ) : HI (fun x => f x/c) (v/c) := ⟨a.1.div_const c, by rw [integral_div,a.2]⟩
lemma HI.cg (a : HI f v) (e : ∀ x, f x = h x) (p : v = w) : HI h w := by rwa [← funext e, ← p]
lemma HI.sum {ι : Type} (s : Finset ι) {f : ι → α → ℝ} {v : ι → ℝ} (a : ∀ i ∈ s, HI (f i) (v i)) : HI (fun x => ∑ i ∈ s, f i x) (∑ i ∈ s, v i) := …  -- left out, as it's much like another proof
lemma HI.rf (a : Integrable f) : HI f (∫ x, f x) := ⟨a,rfl⟩
end
def ga (s : ℝ) (x : Space) := exp (-‖x‖^2/s) / √(π*s)^3
lemma ga_nn (s x) : 0 ≤ ga s x := by unfold ga; positivity
lemma ga_int {s} (h : 0<s) (c : Space) : HI (fun x => ga s (x-c)) 1 := by
  refine .of ?_ one_ne_zero
  --> ⊢ ∫ (x : Space), ga s (x - c) = 1
  rw [integral_sub_right_eq_self (ga s)]
  --> ⊢ ∫ (x : Space), ga s x ∂volume = 1
  simp only [ga, integral_div, show ∀ x : Space, -‖x‖^2/s = -s⁻¹*‖x‖^2 from fun x => by ring]
  --> ⊢ (∫ (a : Space), rexp (-s⁻¹ * ‖a‖ ^ 2) ∂volume) / √(π * s) ^ 3 = 1
  rw [GaussianFourier.integral_rexp_neg_mul_sq_norm (inv_pos.2 h), div_eq_one_iff_eq (by positivity), sqrt_eq_rpow, ← rpow_natCast, ← rpow_mul (by positivity)]
  --> ⊢ (π / s⁻¹) ^ (↑(Module.finrank ℝ Space) / 2) = (π * s) ^ (1 / 2 * ↑3)
  norm_num
lemma nsq (x : Space) : ‖x‖^2 = x 0^2+x 1^2+x 2^2 := by simp [EuclideanSpace.norm_sq_eq, Fin.sum_univ_three]
def mid (s t : ℝ) (a b : Space) : Space := (s+t)⁻¹ • (t • a+s • b)
lemma ga_mul {s t} (h : 0<s) (k : 0<t) (a b x : Space) : ga s (x-a)*ga t (x-b) = ga (s+t) (a-b)*ga (s*t/(s+t)) (x-mid s t a b) := by
  simp only [ga, div_mul_div_comm, ← exp_add, ← mul_pow]
  congr 2
  · simp only [nsq,mid,PiLp.sub_apply,PiLp.add_apply,PiLp.smul_apply,smul_eq_mul]; field_simp; ring
  · rw [← sqrt_mul (by positivity), ← sqrt_mul (by positivity)]; congr 1; field_simp
lemma ga_conv {s t} (h : 0<s) (k : 0<t) (a b : Space) : HI (fun x => ga s (x-a)*ga t (x-b)) (ga (s+t) (a-b)) :=
  ((ga_int (by positivity) _).mul _).cg (fun x => (ga_mul h k a b x).symm) (mul_one _)
def Kk (s : ℝ) (x : Space) := ∫ u in Ioi 0, π*ga (s+u) x
lemma Ksub (s : ℝ) (x) (T : Set ℝ) (m : MeasurableSet T) (hs : 0≤ s) (hT : ∀ t, t∈T ↔ 0<t ∧ s*t^2<1) : Kk s x = 2/√π * ∫ t in T, exp (-‖x‖^2*t^2) := by
  have p t (h : t∈T) := ((hT t).1 h).1
  --> p : ∀ t ∈ T, 0 < t
  have e : (fun t : ℝ => (t^2)⁻¹-s) '' T = Ioi 0 := by
    ext u; constructor
    --> u : ℝ  ⊢ u ∈ (fun t => (t ^ 2)⁻¹ - s) '' T → u ∈ Ioi 0
    · rintro ⟨t,h,rfl⟩
      --> t : ℝ;  h : t ∈ T  ⊢ (fun t => (t ^ 2)⁻¹ - s) t ∈ Ioi 0
      have := p t h
      --> this : 0 < t
      simp only [mem_Ioi,sub_pos]; rw [← one_div,lt_div_iff₀ (by positivity)]; /-> ⊢ s * t ^ 2 < 1 -/ exact ((hT t).1 h).2
    --> u : ℝ  ⊢ u ∈ Ioi 0 → u ∈ (fun t => (t ^ 2)⁻¹ - s) '' T
    · intro (h : 0<u)
      --> h : 0 < u
      have q : 0<s+u := by positivity
      refine ⟨(√(s+u))⁻¹, (hT _).2 ⟨by positivity,?_⟩, by simp [sq_sqrt q.le]⟩
      --> ⊢ s * (√(s + u))⁻¹ ^ 2 < 1
      rw [inv_pow,sq_sqrt q.le,mul_inv_lt_iff₀ q]; /-> ⊢ s < 1 * (s + u) -/ linarith
  rw [Kk,← e,integral_image_eq_integral_abs_deriv_smul m (f' := fun t => -(2/t^3)), ← integral_const_mul]
  --> ⊢ ∫ (x_1 : ℝ) in T, |(-(2 / x_1 ^ 3))| • (π * ga (s + ((x_1 ^ 2)⁻¹ - s)) x) = ∫ (a : ℝ) in T, 2 / √π * rexp (-‖x‖ ^ 2 * a ^ 2)
  · refine setIntegral_congr_fun m fun t h => ?_
    --> t : ℝ;  h : t ∈ T
    --> ⊢ |(-(2 / t ^ 3))| • (π * ga (s + ((t ^ 2)⁻¹ - s)) x) = 2 / √π * rexp (-‖x‖ ^ 2 * t ^ 2)
    have := p t h
    --> this : 0 < t
    simp only [ga,add_sub_cancel,div_inv_eq_mul,abs_neg,smul_eq_mul]
    --> ⊢ |2 / t ^ 3| * (π * (rexp (-‖x‖ ^ 2 * t ^ 2) / √(π * (t ^ 2)⁻¹) ^ 3)) = 2 / √π * rexp (-‖x‖ ^ 2 * t ^ 2)
    rw [abs_of_pos (by positivity),sqrt_mul pi_pos.le,sqrt_inv,sqrt_sq this.le]
    --> ⊢ 2 / t ^ 3 * (π * (rexp (-‖x‖ ^ 2 * t ^ 2) / (√π * t⁻¹) ^ 3)) = 2 / √π * rexp (-‖x‖ ^ 2 * t ^ 2)
    field_simp; /-> ⊢ π = √π ^ 2 -/ rw [sq_sqrt pi_pos.le]
  --> ⊢ ∀ x ∈ T, HasDerivWithinAt (fun t => (t ^ 2)⁻¹ - s) (-(2 / x ^ 3)) T x
  · intro t h
    --> t : ℝ;  h : t ∈ T  ⊢ HasDerivWithinAt (fun t => (t ^ 2)⁻¹ - s) (-(2 / t ^ 3)) T t
    have := p t h
    --> this : 0 < t
    refine ((((hasDerivAt_pow 2 t).inv (by positivity)).sub_const s).congr_deriv ?_).hasDerivWithinAt
    --> ⊢ -(↑2 * t ^ (2 - 1)) / (t ^ 2) ^ 2 = -(2 / t ^ 3)
    norm_num; /-> ⊢ -(2 * t) / (t ^ 2) ^ 2 = -(2 / t ^ 3) -/ field_simp
  --> ⊢ InjOn (fun t => (t ^ 2)⁻¹ - s) T
  · intro a ha b hb h
    --> a : ℝ;  ha : a ∈ T;  b : ℝ;  hb : b ∈ T;  h : (fun t => (t ^ 2)⁻¹ - s) a = (fun t => (t ^ 2)⁻¹ - s) b
    --> ⊢ a = b
    exact (sq_eq_sq₀ (p a ha).le (p b hb).le).1 (by simpa using h)
lemma K0 (x) : Kk 0 x = 1/‖x‖ := by
  rw [Ksub 0 x (Ioi 0) measurableSet_Ioi le_rfl (by simp),integral_gaussian_Ioi,sqrt_div pi_pos.le,sqrt_sq (norm_nonneg _)]; field_simp
lemma K1 {s} (h : 0<s) (x) : Kk s x = 2/√π * ∫ t in 0..1/√s, exp (-‖x‖^2*t^2) := by
  rw [intervalIntegral.integral_of_le (by positivity),integral_Ioc_eq_integral_Ioo]
  refine Ksub s x _ measurableSet_Ioo h.le fun t => and_congr_right fun p => ?_
  rw [lt_div_iff₀ (by positivity), ← sq_lt_one_iff₀ (by positivity),mul_pow,sq_sqrt h.le,mul_comm]
lemma KE {s} (h : 0<s) (x) : Kk s x = KK s (‖x‖^2) := by
  have := intervalIntegral.integral_comp_div (a:=0) (b:=1) (fun t => exp (-‖x‖^2*t^2)) (sqrt_pos.2 h).ne'
  --> this : ∫ (x_1 : ℝ) in 0..1, rexp (-‖x‖ ^ 2 * (x_1 / √s) ^ 2) = √s • ∫ (x_1 : ℝ) in 0 / √s..1 / √s, rexp (-‖x‖ ^ 2 * x_1 ^ 2)
  simp only [div_pow,sq_sqrt h.le,zero_div,smul_eq_mul] at this
  --> this : ∫ (x_1 : ℝ) in 0..1, rexp (-‖x‖ ^ 2 * (x_1 ^ 2 / s)) = √s * ∫ (x_1 : ℝ) in 0..1 / √s, rexp (-‖x‖ ^ 2 * x_1 ^ 2)
  simp only [K1 h,KK,boys,mul_zero,pow_zero,one_mul,show ∀ t:ℝ, -(‖x‖^2/s)*t^2 = -‖x‖^2*(t^2/s) from fun t => by ring,this]
  --> ⊢ 2 / √π * ∫ (t : ℝ) in 0..1 / √s, rexp (-‖x‖ ^ 2 * t ^ 2) = 2 / √π / √s * (√s * ∫ (t : ℝ) in 0..1 / √s, rexp (-‖x‖ ^ 2 * t ^ 2))
  generalize (∫ t in 0..1/√s, exp (-‖x‖^2*t^2)) = z
  --> z : ℝ  ⊢ 2 / √π * z = 2 / √π / √s * (√s * z)
  field_simp
lemma KKpos {s} (h : 0<s) (r) : 0<KK s r := by
  refine mul_pos (by positivity) (intervalIntegral.intervalIntegral_pos_of_pos (Continuous.intervalIntegrable (by fun_prop) _ _) (fun t => by simp [exp_pos]) one_pos)
lemma KKanti (s) {a b} (h : a≤ b) : KK s b ≤ KK s a ∨ s ≤ 0 := by
  refine (lt_or_ge 0 s).imp_left fun p => ?_
  --> p : 0 < s  ⊢ KK s b ≤ KK s a
  refine mul_le_mul_of_nonneg_left (intervalIntegral.integral_mono zero_le_one (Continuous.intervalIntegrable (by fun_prop) _ _) (Continuous.intervalIntegrable (by fun_prop) _ _) fun t => ?_) (by positivity)
  --> t : ℝ  ⊢ t ^ (2 * 0) * rexp (-(b / s) * t ^ 2) ≤ t ^ (2 * 0) * rexp (-(a / s) * t ^ 2)
  simp only [mul_zero,pow_zero,one_mul]; /-> ⊢ rexp (-(b / s) * t ^ 2) ≤ rexp (-(a / s) * t ^ 2) -/ gcongr
lemma Kpos {s} (h : 0<s) (x) : 0<Kk s x := KE h x ▸ KKpos h _
lemma Kint {s} (h : 0<s) (x) : Integrable (fun u => π*ga (s+u) x) (volume.restrict (Ioi 0)) := .of_integral_ne_zero (Kpos h x).ne'
lemma Kle {s} (h : 0<s) (x) (p : x≠0) : Kk s x ≤ 1/‖x‖ := by
  rw [← K0,K1 h,Ksub 0 x (Ioi 0) measurableSet_Ioi le_rfl (by simp),intervalIntegral.integral_of_le (by positivity)]
  --> ⊢ 2 / √π * ∫ (x_1 : ℝ) in Ioc 0 (1 / √s), rexp (-‖x‖ ^ 2 * x_1 ^ 2) ∂volume ≤ 2 / √π * ∫ (t : ℝ) in Ioi 0, rexp (-‖x‖ ^ 2 * t ^ 2)
  exact mul_le_mul_of_nonneg_left (setIntegral_mono_set (integrable_exp_neg_mul_sq (by positivity)).integrableOn (.of_forall fun _ => (exp_pos _).le) (.of_forall fun _ h => h.1)) (by positivity)
lemma Kconv {s t} (h : 0<s) (k : 0≤ t) (a b : Space) : HI (fun x => ga s (x-a)*Kk t (x-b)) (Kk (s+t) (a-b)) := by
  have p : 0<s+t := by positivity
  refine .of ?_ (Kpos p _).ne'
  --> ⊢ ∫ (x : Space), ga s (x - a) * Kk t (x - b) = Kk (s + t) (a - b)
  have H : ∀ᵐ u ∂volume.restrict (Ioi (0:ℝ)), HI (fun x => ga s (x-a)*(π*ga (t+u) (x-b))) (π*ga (s+t+u) (a-b)) :=
    ae_restrict_of_forall_mem measurableSet_Ioi fun u (q : 0<u) => ((ga_conv h (t:=t+u) (by positivity) a b).mul π).cg (fun x => by ring) (by rw [add_assoc])
  simp only [Kk,← integral_const_mul]
  --> ⊢ ∫ (x : Space), ∫ (a_1 : ℝ) in Ioi 0, ga s (x - a) * (π * ga (t + a_1) (x - b)) = ∫ (u : ℝ) in Ioi 0, π * ga (s + t + u) (a - b)
  rw [integral_integral_swap]
  --> ⊢ ∫ (y : ℝ) in Ioi 0, ∫ (x : Space), ga s (x - a) * (π * ga (t + y) (x - b)) = …
  · exact integral_congr_ae (H.mono fun _ h => h.2)
  --> ⊢ Integrable (Function.uncurry fun x a_1 => …) (volume.prod (volume.restrict (Ioi 0)))
  refine (integrable_prod_iff' (Measurable.aestronglyMeasurable (by unfold Function.uncurry ga; fun_prop))).2 ⟨H.mono fun _ h => h.1,(Kint p (a-b)).congr (H.mono fun u h => h.2.symm.trans ?_)⟩
  --> u : ℝ;  h : HI (fun x => ga s (x - a) * (π * ga (t + u) (x - b))) (π * ga (s + t + u) (a - b))
  --> ⊢ ∫ (x : Space), (fun x => ga s (x - a) * (π * ga (t + u) (x - b))) x = (fun y => ∫ (x : Space), ‖Function.uncurry (fun x a_1 => …) (x, y)‖) u
  congr 1; ext x; /-> x : Space  ⊢ … = ‖Function.uncurry … (x, u)‖ -/ exact (norm_of_nonneg (by unfold ga; positivity)).symm
lemma Kpsd {ι : Type} (I : Finset ι) (q s : ι → ℝ) (c : ι → Space) (h : ∀ i∈I, 0<s i) : 0 ≤ ∑ i∈I, ∑ j∈I, q i*q j*Kk (s i+s j) (c i-c j) := by
  rw [← Finset.sum_product']
  --> ⊢ 0 ≤ ∑ x ∈ I ×ˢ I, q x.1 * q x.2 * Kk (s x.1 + s x.2) (c x.1 - c x.2)
  simp only [Kk,← integral_const_mul]
  --> ⊢ 0 ≤ ∑ x ∈ I ×ˢ I, ∫ (a : ℝ) in Ioi 0, q x.1 * q x.2 * (π * ga (s x.1 + s x.2 + a) (c x.1 - c x.2))
  rw [← integral_finsetSum _ fun p m => (Kint (add_pos (h _ (Finset.mem_product.1 m).1) (h _ (Finset.mem_product.1 m).2)) _).const_mul _]
  --> ⊢ 0 ≤ ∫ (a : ℝ) in Ioi 0, ∑ i ∈ I ×ˢ I, q i.1 * q i.2 * (π * ga (s i.1 + s i.2 + a) (c i.1 - c i.2))
  refine setIntegral_nonneg measurableSet_Ioi fun u (p : 0<u) => ?_
  --> u : ℝ;  p : 0 < u  ⊢ 0 ≤ ∑ i ∈ I ×ˢ I, q i.1 * q i.2 * (π * ga (s i.1 + s i.2 + u) (c i.1 - c i.2))
  have r i m := add_pos (h i m) (half_pos p)
  --> r : ∀ i ∈ I, 0 < s i + u / 2
  have H := HI.sum I fun i a => HI.sum I fun j b => ((ga_conv (r i a) (r j b) (c i) (c j)).mul π).mul (q i*q j)
  --> H : HI (fun x => ∑ i ∈ I, ∑ i_1 ∈ I, q i * q i_1 * (π * (ga (s i + u / 2) (x - c i) * ga (s i_1 + u / 2) (x - c i_1)))) (∑ i ∈ I, ∑ i_1 ∈ I, q i * q i_1 * (π * ga (s i + u / 2 + (s i_1 + u / 2)) (c i - c i_1)))
  simp only [show ∀ a b : ℝ, a+u/2+(b+u/2)=a+b+u from fun _ _ => by ring] at H
  --> H : HI … (∑ x ∈ I, ∑ x_1 ∈ I, q x * q x_1 * (π * ga (s x + s x_1 + u) (c x - c x_1)))
  rw [Finset.sum_product]
  --> ⊢ 0 ≤ ∑ x ∈ I, ∑ y ∈ I, q (x, y).1 * q (x, y).2 * (π * ga (s (x, y).1 + s (x, y).2 + u) (c (x, y).1 - c (x, y).2))
  refine le_of_le_of_eq (integral_nonneg fun x => ?_) H.2
  --> x : Space
  --> ⊢ 0 x ≤ ∑ i ∈ I, ∑ i_1 ∈ I, q i * q i_1 * (π * (ga (s i + u / 2) (x - c i) * ga (s i_1 + u / 2) (x - c i_1)))
  refine (mul_nonneg pi_pos.le (mul_self_nonneg (∑ i∈I, q i*ga (s i+u/2) (x-c i)))).trans_eq ?_
  --> ⊢ π * ((∑ i ∈ I, q i * ga (s i + u / 2) (x - c i)) * ∑ i ∈ I, q i * ga (s i + u / 2) (x - c i)) = …
  rw [Finset.sum_mul_sum]; simp only [Finset.mul_sum]
  --> ⊢ ∑ x_1 ∈ I, ∑ i ∈ I, π * (q x_1 * ga (s x_1 + u / 2) (x - c x_1) * (q i * ga (s i + u / 2) (x - c i))) = …
  exact Finset.sum_congr rfl fun _ _ => Finset.sum_congr rfl fun _ _ => by ring
lemma Ksym (s t a b) : Kk (s+t) (a-b) = Kk (t+s) (b-a) := by simp only [Kk,ga,norm_sub_rev a b,add_comm s t]
abbrev XX := Fin 16 → Space
lemma onsager {ι : Type} (I : Finset ι) (q t : ι → ℝ) (c : ι → Space) (h : ∀ i∈I, 0<t i) (x : XX) (hx : ∀ i j, i≠j → x i≠x j) (s : Fin 16 → ℝ) (hs : ∀ i, 0<s i) :
    ∑ i, (∑ a∈I, q a*Kk (s i+t a) (x i-c a) - Kk (s i+s i) 0/2) - (∑ i∈I, ∑ j∈I, q i*q j*Kk (t i+t j) (c i-c j))/2 ≤ ∑ i, ∑ j∈Finset.Iio i, 1/‖x i-x j‖ := by
  have H := Kpsd (Finset.univ.disjSum I) (Sum.elim (fun _ => -1) q) (Sum.elim s t) (Sum.elim x c) (by rintro (i|i) m; exact hs i; /-> i : ι;  m : Sum.inr i ∈ Finset.univ.disjSum I  ⊢ 0 < Sum.elim s t (Sum.inr i) -/ exact h i (by simpa using m))
  --> H : 0 ≤ ∑ i ∈ Finset.univ.disjSum I, ∑ j ∈ Finset.univ.disjSum I, Sum.elim (fun x => -1) q i * Sum.elim (fun x => -1) q j * Kk (Sum.elim s t i + Sum.elim s t j) (Sum.elim x c i - Sum.elim x c j)
  simp only [Finset.sum_disjSum,Sum.elim_inl,Sum.elim_inr,Finset.sum_add_distrib,neg_mul,mul_neg,one_mul,mul_one,neg_neg,Finset.sum_neg_distrib,Ksym (t _) (s _)] at H
  --> H : 0 ≤ -(-∑ x_1, ∑ x_2, Kk (s x_1 + s x_2) (x x_1 - x x_2) + ∑ x_1 ∈ I, ∑ x_2, q x_1 * Kk (s x_2 + t x_1) (x x_2 - c x_1)) + (-∑ x_1, ∑ x_2 ∈ I, q x_2 * Kk (s x_1 + t x_2) (x x_1 - c x_2) + ∑ x ∈ I, ∑ x_1 ∈ I, q x * q x_1 * Kk (t x + t x_1) (c x - c x_1))
  rw [Finset.sum_comm (s:=I) (t:=Finset.univ)] at H
  --> H : 0 ≤ -(… + ∑ y, ∑ x_1 ∈ I, q x_1 * Kk (s y + t x_1) (x y - c x_1)) + …
  have B i j : Kk (s i+s j) (x i-x j) ≤ (if j∈Finset.Iio i then 1/‖x i-x j‖ else 0)+(if i∈Finset.Iio j then 1/‖x j-x i‖ else 0)+(if i=j then Kk (s i+s i) 0 else 0) := by
    have k n := Kle (add_pos (hs i) (hs j)) _ (sub_ne_zero.2 (hx i j n))
    --> k : i ≠ j → Kk (s i + s j) (x i - x j) ≤ 1 / ‖x i - x j‖
    rcases lt_trichotomy i j with l|l|l
    --> l : i < j
    · simpa [l,l.ne,l.not_gt,norm_sub_rev] using k l.ne
    --> l : i = j
    · simp [l]
    --> l : j < i
    · simpa [l,l.ne',l.not_gt] using k l.ne'
  have C := Finset.sum_le_sum (s:=.univ) fun i _ => Finset.sum_le_sum (s:=.univ) fun j _ => B i j
  --> C : ∑ i, ∑ i_1, Kk (s i + s i_1) (x i - x i_1) ≤ ∑ i, ∑ i_1, (((if i_1 ∈ Finset.Iio i then 1 / ‖x i - x i_1‖ else 0) + if i ∈ Finset.Iio i_1 then 1 / ‖x i_1 - x i‖ else 0) + if i = i_1 then Kk (s i + s i) 0 else 0)
  simp only [Finset.sum_add_distrib] at C
  --> C : … ≤ ((∑ x_1, ∑ x_2, if x_2 ∈ Finset.Iio x_1 then 1 / ‖x x_1 - x x_2‖ else 0) + ∑ x_1, ∑ x_2, if x_1 ∈ Finset.Iio x_2 then 1 / ‖x x_2 - x x_1‖ else 0) + ∑ x, ∑ x_1, if x = x_1 then Kk (s x + s x) 0 else 0
  rw [Finset.sum_comm (f:=fun i j => if i∈Finset.Iio j then 1/‖x j-x i‖ else 0)] at C
  --> C : … ≤ (… + ∑ y, ∑ x_1, if x_1 ∈ Finset.Iio y then 1 / ‖x y - x x_1‖ else 0) + …
  simp only [Finset.sum_ite_mem,Finset.univ_inter,Finset.sum_ite_eq,Finset.mem_univ,if_true] at C
  --> C : … ≤ ∑ x_1, ∑ x_2 < x_1, 1 / ‖x x_1 - x x_2‖ + ∑ x_1, ∑ x_2 < x_1, 1 / ‖x x_1 - x x_2‖ + ∑ x, Kk (s x + s x) 0
  rw [Finset.sum_sub_distrib,← Finset.sum_div]; /-> ⊢ ∑ x_1, ∑ a ∈ I, q a * Kk (s x_1 + t a) (x x_1 - c a) - (∑ i, Kk (s i + s i) 0) / 2 - … ≤ ∑ i, ∑ j < i, 1 / ‖x i - x j‖ -/ linarith
lemma ga_m2 {s} (h : 0<s) : HI (fun x => ‖x‖^2*ga s x) (3*s/2) := by
  refine .of ?_ (by positivity)
  --> ⊢ ∫ (x : Space), ‖x‖ ^ 2 * ga s x = 3 * s / 2
  have a := (ga_int h 0).2
  --> a : ∫ (x : Space), (fun x => ga s (x - 0)) x = 1
  simp only [sub_zero,ga,← mul_div_assoc,integral_div] at a ⊢
  --> a : (∫ (a : Space), rexp (-‖a‖ ^ 2 / s)) / √(π * s) ^ 3 = 1
  --> ⊢ (∫ (a : Space), ‖a‖ ^ 2 * rexp (-‖a‖ ^ 2 / s)) / √(π * s) ^ 3 = 3 * s / 2
  rw [integral_fun_norm_addHaar (volume : Measure Space) (fun r => exp (-r^2/s))] at a
  --> a : (Module.finrank ℝ Space • volume.real (Metric.ball 0 1) • ∫ (y : ℝ) in Ioi 0, y ^ (Module.finrank ℝ Space - 1) • rexp (-y ^ 2 / s)) / √(π * s) ^ 3 = 1
  rw [integral_fun_norm_addHaar (volume : Measure Space) (fun r => r^2*exp (-r^2/s))]
  --> ⊢ (Module.finrank ℝ Space • volume.real (Metric.ball 0 1) • ∫ (y : ℝ) in Ioi 0, y ^ (Module.finrank ℝ Space - 1) • (y ^ 2 * rexp (-y ^ 2 / s))) / √(π * s) ^ 3 = 3 * s / 2
  have m (n:ℕ) := integral_rpow_mul_exp_neg_mul_rpow (p:=2) (q:=n) two_pos (by linarith [n.cast_nonneg (α:=ℝ)]) (inv_pos.2 h)
  --> m : ∀ (n : ℕ), ∫ (x : ℝ) in Ioi 0, x ^ ↑n * rexp (-s⁻¹ * x ^ 2) = s⁻¹ ^ (-(↑n + 1) / 2) * (1 / 2) * Gamma ((↑n + 1) / 2)
  simp only [rpow_natCast,rpow_two,show ∀ x:ℝ, -s⁻¹*x^2 = -x^2/s from fun _ => by ring] at m
  --> m : ∀ (n : ℕ), ∫ (x : ℝ) in Ioi 0, x ^ n * rexp (-x ^ 2 / s) = …
  simp only [finrank_euclideanSpace_fin,smul_eq_mul,nsmul_eq_mul,← mul_assoc,← pow_add,m] at a ⊢
  --> a : ↑3 * volume.real (Metric.ball 0 1) * s⁻¹ ^ (-(↑(3 - 1) + 1) / 2) * (1 / 2) * Gamma ((↑(3 - 1) + 1) / 2) / √(π * s) ^ 3 = 1
  --> ⊢ ↑3 * volume.real (Metric.ball 0 1) * s⁻¹ ^ (-(↑(3 - 1 + 2) + 1) / 2) * (1 / 2) * Gamma ((↑(3 - 1 + 2) + 1) / 2) / √(π * s) ^ 3 = 3 * s / 2
  rw [show (((3-1+2:ℕ):ℝ)+1)/2 = (((3-1:ℕ):ℝ)+1)/2+1 by norm_num,Gamma_add_one (by norm_num),show -(((3-1+2:ℕ):ℝ)+1)/2 = -(((3-1:ℕ):ℝ)+1)/2-1 by norm_num,rpow_sub_one (by positivity),div_inv_eq_mul]
  --> ⊢ ↑3 * volume.real (Metric.ball 0 1) * (s⁻¹ ^ (-(↑(3 - 1) + 1) / 2) * s) * (1 / 2) * ((↑(3 - 1) + 1) / 2 * Gamma ((↑(3 - 1) + 1) / 2)) / √(π * s) ^ 3 = 3 * s / 2
  simp only [Nat.reduceSub,Nat.cast_ofNat] at a ⊢
  --> a : 3 * volume.real (Metric.ball 0 1) * s⁻¹ ^ (-(2 + 1) / 2) * (1 / 2) * Gamma ((2 + 1) / 2) / √(π * s) ^ 3 = 1
  --> ⊢ 3 * volume.real (Metric.ball 0 1) * (s⁻¹ ^ (-(2 + 1) / 2) * s) * (1 / 2) * ((2 + 1) / 2 * Gamma ((2 + 1) / 2)) / √(π * s) ^ 3 = 3 * s / 2
  linear_combination 3*s/2*a
lemma ga_m1 {s} (h : 0<s) (k) : HI (fun x : Space => x k*ga s x) 0 := by
  constructor
  --> ⊢ Integrable (fun x => x.ofLp k * ga s x) volume
  · refine ((ga_m2 h).add (ga_int h 0)).1.mono' (Continuous.aestronglyMeasurable (by unfold ga; fun_prop)) (.of_forall fun x => ?_)
    --> x : Space  ⊢ ‖x.ofLp k * ga s x‖ ≤ ‖x‖ ^ 2 * ga s x + ga s (x - 0)
    rw [norm_mul,norm_of_nonneg (ga_nn _ _),sub_zero,← add_one_mul]
    --> ⊢ ‖x.ofLp k‖ * ga s x ≤ (‖x‖ ^ 2 + 1) * ga s x
    exact mul_le_mul_of_nonneg_right (by nlinarith [PiLp.norm_apply_le x k,sq_nonneg (‖x‖-1),norm_nonneg x]) (ga_nn _ _)
  --> ⊢ ∫ (x : Space), (fun x => x.ofLp k * ga s x) x = 0
  · have := integral_neg_eq_self (fun x : Space => x k*ga s x) volume
    --> this : ∫ (x : Space), (-x).ofLp k * ga s (-x) = ∫ (x : Space), x.ofLp k * ga s x
    simp only [show ∀ x, ga s (-x)=ga s x by simp [ga],PiLp.neg_apply,neg_mul,integral_neg] at this
    --> this : -∫ (a : Space), a.ofLp k * ga s a = ∫ (x : Space), x.ofLp k * ga s x
    linarith
def dg (s : ℝ) (k : Fin 3) (x : Space) := -2*x k/s*ga s x
lemma ga_kin {s t} (h : 0<s) (k : 0<t) (a b : Space) : HI (fun x => ∑ j, dg s j (x-a)*dg t j (x-b)) (ga (s+t) (a-b)*(6/(s+t)-4*‖a-b‖^2/(s+t)^2)) := by
  have w : 0<s*t/(s+t) := by positivity
  let p := mid s t a b
  have H := (ga_m2 w).add (HI.sum .univ fun j _ => (ga_m1 w j).mul (2*p j-a j-b j))
  --> H : HI (fun x => ‖x‖ ^ 2 * ga (s * t / (s + t)) x + ∑ i, (2 * p.ofLp i - a.ofLp i - b.ofLp i) * (x.ofLp i * ga (s * t / (s + t)) x)) (3 * (s * t / (s + t)) / 2 + ∑ i, (2 * p.ofLp i - a.ofLp i - b.ofLp i) * 0)
  have tr {f : Space → ℝ} {v} (H : HI f v) : HI (fun x => f (x-p)) v := ⟨H.1.comp_sub_right p,(integral_sub_right_eq_self f p).trans H.2⟩
  refine (((tr H).add ((ga_int w p).mul (∑ j, (p j-a j)*(p j-b j)))).mul (4/s/t*ga (s+t) (a-b))).cg (fun x => ?_) ?_
  --> x : Space
  --> ⊢ 4 / s / t * ga (s + t) (a - b) * (‖x - p‖ ^ 2 * ga (s * t / (s + t)) (x - p) + ∑ i, (2 * p.ofLp i - a.ofLp i - b.ofLp i) * ((x - p).ofLp i * ga (s * t / (s + t)) (x - p)) + (∑ j, (p.ofLp j - a.ofLp j) * (p.ofLp j - b.ofLp j)) * ga (s * t / (s + t)) (x - p)) = …
  · have e := ga_mul h k a b x
    --> e : ga s (x - a) * ga t (x - b) = ga (s + t) (a - b) * ga (s * t / (s + t)) (x - mid s t a b)
    simp only [dg,nsq,Fin.sum_univ_three,PiLp.sub_apply,p]
    linear_combination (-4/s/t*((x 0-a 0)*(x 0-b 0)+(x 1-a 1)*(x 1-b 1)+(x 2-a 2)*(x 2-b 2)))*e
  --> ⊢ 4 / s / t * ga (s + t) (a - b) * (3 * (s * t / (s + t)) / 2 + ∑ i, (2 * p.ofLp i - a.ofLp i - b.ofLp i) * 0 + (∑ j, (p.ofLp j - a.ofLp j) * (p.ofLp j - b.ofLp j)) * 1) = ga (s + t) (a - b) * …
  · simp only [p,Fin.sum_univ_three,nsq,mid,PiLp.sub_apply,PiLp.add_apply,PiLp.smul_apply,smul_eq_mul]; field_simp; ring
abbrev ek (k : Fin 3) : Space := EuclideanSpace.single k 1
lemma dnsq (y c : Space) (k) : HasDerivAt (fun t : ℝ => ‖y+t • ek k-c‖^2) (2*(y-c) k) 0 := by
  refine ((((hasDerivAt_id' (0:ℝ)).smul_const (ek k)).const_add y).sub_const c).norm_sq.congr_deriv ?_
  simp [EuclideanSpace.inner_single_right]
def wd {α} [MeasureSpace α] (f : α → ℝ) : Measure α := volume.withDensity fun x => ENNReal.ofReal (f x)
lemma wd_iff {α} [MeasureSpace α] {f : α → ℝ} (i : Integrable f) (p : ∀ x, 0≤ f x) (h : α → ℝ) (v) : HI (fun x => f x*h x) v ↔ Integrable h (wd f) ∧ ∫ x, h x ∂wd f = v := by
  rw [wd,integrable_withDensity_iff_integrable_smul₀' i.aemeasurable.ennreal_ofReal (by simp),integral_withDensity_eq_integral_toReal_smul₀ i.aemeasurable.ennreal_ofReal (by simp)]
  --> ⊢ HI (fun x => f x * h x) v ↔ Integrable (fun x => (ENNReal.ofReal (f x)).toReal • h x) volume ∧ ∫ (x : α), (ENNReal.ofReal (f x)).toReal • h x = v
  simp [HI,p]
lemma wd_ap {α} [MeasureSpace α] {f : α → ℝ} (i : Integrable f) (p : ∀ x, 0≤ f x) {s} (m : MeasurableSet s) : wd f s = ENNReal.ofReal (∫ x in s, f x) := by
  rw [wd,withDensity_apply _ m,ofReal_integral_eq_lintegral_ofReal i.integrableOn (.of_forall p)]
section
variable {r : Fin 16 → Space → ℝ} (n : ∀ i, HI (r i) 1) (p : ∀ i x, 0≤ r i x)
include n p
lemma wd_pr (i) : IsProbabilityMeasure (wd (r i)) := ⟨by simp [wd_ap (n i).1 (p i) .univ,(n i).2]⟩
lemma wd_pi (h : XX → ℝ) (v) : HI (fun x : XX => (∏ i, r i (x i))*h x) v ↔ Integrable h (.pi fun i => wd (r i)) ∧ ∫ x, h x ∂(.pi fun i => wd (r i)) = v := by
  have := wd_pr n p
  --> this : ∀ (i : Fin 16), IsProbabilityMeasure (wd (r i))
  have I : Integrable (fun x : XX => ∏ i, r i (x i)) := Integrable.fintype_prod fun i => (n i).1
  have P (x : XX) : 0≤∏ i, r i (x i) := Finset.prod_nonneg fun _ _ => p _ _
  rw [wd_iff I P,Measure.pi_eq (μ':=wd fun x : XX => ∏ i, r i (x i))]
  --> ⊢ ∀ (s : Fin 16 → Set Space), (∀ (i : Fin 16), MeasurableSet (s i)) → (wd fun x => ∏ i, r i (x i)) (univ.pi s) = ∏ i, (wd (r i)) (s i)
  intro s m
  --> s : Fin 16 → Set Space;  m : ∀ (i : Fin 16), MeasurableSet (s i)
  rw [wd_ap I P (.univ_pi m),volume_pi,Measure.restrict_pi_pi,integral_fintype_prod_eq_prod,ENNReal.ofReal_prod_of_nonneg fun i _ => integral_nonneg (p i)]
  --> ⊢ ∏ i, ENNReal.ofReal (∫ (x : Space) in s i, r i x ∂volume) = ∏ i, (wd (r i)) (s i)
  exact Finset.prod_congr rfl fun i _ => (wd_ap (n i).1 (p i) (m i)).symm
lemma marg0 : HI (fun x : XX => ∏ i, r i (x i)) 1 := by
  have := wd_pr n p
  --> this : ∀ (i : Fin 16), IsProbabilityMeasure (wd (r i))
  simpa using (wd_pi n p (fun _ => 1) 1).2 (by simp)
lemma marg1 (i) {h : Space → ℝ} {v} (H : HI (fun y => r i y*h y) v) : HI (fun x : XX => (∏ i, r i (x i))*h (x i)) v := by
  have := wd_pr n p
  --> this : ∀ (i : Fin 16), IsProbabilityMeasure (wd (r i))
  rw [wd_iff (n i).1 (p i)] at H
  --> H : Integrable h (wd (r i)) ∧ ∫ (x : Space), h x ∂wd (r i) = v
  rw [wd_pi n p]
  --> ⊢ Integrable (fun x => h (x i)) (Measure.pi fun i => wd (r i)) ∧ (∫ (x : Fin 16 → Space), h (x i) ∂Measure.pi fun i => wd (r i)) = v
  exact ⟨integrable_comp_eval (μ:=fun i => wd (r i)) H.1,(integral_comp_eval (μ:=fun i => wd (r i)) H.1.1).trans H.2⟩
lemma marg2 (i j) (ne : i≠j) {u : Space → ℝ} {v} (A : ∀ x, HI (fun y => r j y*(1/‖x-y‖)) (u x)) (H : HI (fun y => r i y*u y) v) : HI (fun x : XX => (∏ i, r i (x i))*(1/‖x i-x j‖)) v := by
  have := wd_pr n p
  --> this : ∀ (i : Fin 16), IsProbabilityMeasure (wd (r i))
  rw [wd_iff (n i).1 (p i)] at H
  --> H : Integrable u (wd (r i)) ∧ ∫ (x : Space), u x ∂wd (r i) = v
  simp only [wd_iff (n j).1 (p j)] at A
  --> A : ∀ (x : Space), Integrable (fun x_1 => 1 / ‖x - x_1‖) (wd (r j)) ∧ ∫ (x_1 : Space), 1 / ‖x - x_1‖ ∂wd (r j) = u x
  rw [wd_pi n p]
  --> ⊢ Integrable (fun x => 1 / ‖x i - x j‖) (Measure.pi fun i => wd (r i)) ∧ (∫ (x : Fin 16 → Space), 1 / ‖x i - x j‖ ∂Measure.pi fun i => wd (r i)) = v
  have M : MeasurePreserving (fun x : XX => (x i,x j)) (.pi fun i => wd (r i)) ((wd (r i)).prod (wd (r j))) := by
    refine ⟨by fun_prop,?_⟩
    --> ⊢ Measure.map (fun x => (x i, x j)) (Measure.pi fun i => wd (r i)) = (wd (r i)).prod (wd (r j))
    have := (ProbabilityTheory.iIndepFun_pi (μ:=fun i => wd (r i)) (X:=fun _ x => x) fun _ => aemeasurable_id).indepFun ne
    --> this : ProbabilityTheory.IndepFun (fun ω => ω i) (fun ω => ω j) (Measure.pi fun i => wd (r i))
    rw [(ProbabilityTheory.indepFun_iff_map_prod_eq_prod_map_map (measurable_pi_apply i).aemeasurable (measurable_pi_apply j).aemeasurable).1 this]
    --> ⊢ (Measure.map (fun f => f i) (Measure.pi fun i => wd (r i))).prod (Measure.map (fun f => f j) (Measure.pi fun i => wd (r i))) = (wd (r i)).prod (wd (r j))
    congr 1 <;> exact (measurePreserving_eval (fun i => wd (r i)) _).map_eq
  have m : Measurable fun z : Space×Space => 1/‖z.1-z.2‖ := by fun_prop
  have I : Integrable (fun z : Space×Space => 1/‖z.1-z.2‖) ((wd (r i)).prod (wd (r j))) := (integrable_prod_iff m.aestronglyMeasurable).2 ⟨.of_forall fun x => (A x).1,by simpa only [norm_div,norm_one,norm_norm,(A _).2] using H.1⟩
  refine ⟨M.integrable_comp_of_integrable I,(integral_map M.aemeasurable m.aestronglyMeasurable).symm.trans ?_⟩
  --> ⊢ ∫ (y : Space × Space), 1 / ‖y.1 - y.2‖ ∂Measure.map (fun x => (x i, x j)) (Measure.pi fun i => wd (r i)) = v
  rw [M.map_eq,integral_prod _ I]; /-> ⊢ ∫ (x : Space), ∫ (y : Space), 1 / ‖(x, y).1 - (x, y).2‖ ∂wd (r j) ∂wd (r i) = v -/ simpa only [(A _).2] using H.2
end
end
noncomputable section
open MeasureTheory Real Finset Numerics Filter Topology
def vec (f : ℕ → ℝ) : Space := !₂[f 0,f 1,f 2]
lemma vsq (f h) : ‖vec f-vec h‖^2 = ∑ k∈range 3, (f k-h k)^2 := by rw [nsq]; simp [vec,sum_range_succ]
def ce (c) := vec (CR c)
def Vee (x : XX) := ∑ i, ∑ j∈Iio i, 1/‖x i-x j‖
def Vt (x : XX) := Vee x - ∑ i, ∑ c∈range 10, ZZ c*(1/‖x i-ce c‖) + NR
def kin (f : XX → ℝ) (x : XX) := ∑ i, ∑ k, fderiv ℝ f x (Pi.single i (ek k))^2/2
lemma vconst {α} (a : α) : ![a,a,a,a,a,a,a,a,a,a,a,a,a,a,a,a] = fun _ => a := by ext i; fin_cases i <;> rfl
lemma en_eq (F : Facts) (f) : particles.energy f = ∫ x, kin f x+f x^2*Vt x := by
  have G := F.1
  have N : nuclei = [0,1,2,3,4,5,6].map fun c => ((ZZ c:ℝ),ce c) := by
    simp only [nuclei,List.map,ce,vec,CR,G]; norm_num
  have R : nuclearRepulsion nuclei = NR := by
    have e c d : √(CD c d) = ‖ce c-ce d‖ := by rw [CD,← vsq,sqrt_sq (norm_nonneg _)]; /-> ⊢ ‖vec (CR c) - vec (CR d)‖ = ‖ce c - ce d‖ -/ rfl
    simp only [N,NR,e,List.map,nuclearRepulsion,sum_range_succ,sum_range_zero,List.sum_cons,List.sum_nil]; ring
  have S (y : Space) : (nuclei.map fun n => -1*n.1/‖y-n.2‖).sum = -∑ c∈range 10, ZZ c*(1/‖y-ce c‖) := by
    simp only [N,List.map,sum_range_succ,sum_range_zero,List.sum_cons,List.sum_nil,G]; push_cast; /-> ⊢ -1 * 5 / ‖y - ce 0‖ + (-1 * 7 / ‖y - ce 1‖ + (-1 * 1 / ‖y - ce 2‖ + (-1 * 1 / ‖y - ce 3‖ + (-1 * 1 / ‖y - ce 4‖ + (-1 * 1 / ‖y - ce 5‖ + (-1 * 1 / ‖y - ce 6‖ + 0)))))) = -(0 + 5 * (1 / ‖y - ce 0‖) + 7 * (1 / ‖y - ce 1‖) + 1 * (1 / ‖y - ce 2‖) + 1 * (1 / ‖y - ce 3‖) + 1 * (1 / ‖y - ce 4‖) + 1 * (1 / ‖y - ce 5‖) + 1 * (1 / ‖y - ce 6‖) + 0 * (1 / ‖y - ce 7‖) + 0 * (1 / ‖y - ce 8‖) + 0 * (1 / ‖y - ce 9‖)) -/ ring
  unfold Particles.energy; congr 1; ext x
  --> x : Fin 16 → Space
  --> ⊢ kinetic particles.mass f x + particles.potential x * f x ^ 2 = kin f x + f x ^ 2 * Vt x
  simp only [particles,moving,vconst,kinetic,kin,R,S,mul_one,Vt,Vee,sum_add_distrib,sum_neg_distrib,neg_mul_neg,ek]; /-> ⊢ ∑ x_1, ∑ x_2, (fderiv ℝ f x) (Pi.single x_1 (EuclideanSpace.single x_2 1)) ^ 2 / 2 + (∑ x_1, ∑ x_2 < x_1, 1 / ‖x x_1 - x x_2‖ + -∑ x_1, ∑ c ∈ range 10, ↑(ZZ c) * (1 / ‖x x_1 - ce c‖) + NR) * f x ^ 2 = ∑ x_1, ∑ x_2, (fderiv ℝ f x) (Pi.single x_1 (EuclideanSpace.single x_2 1)) ^ 2 / 2 + f x ^ 2 * (∑ x_1, ∑ x_2 < x_1, 1 / ‖x x_1 - x x_2‖ - ∑ x_1, ∑ c ∈ range 10, ↑(ZZ c) * (1 / ‖x x_1 - ce c‖) + NR) -/ ring
lemma ga_V {s} (h : 0<s) (a b : Space) : HI (fun x => ga s (x-a)*(1/‖x-b‖)) (Kk s (a-b)) := by simpa only [K0,add_zero] using Kconv h le_rfl a b
section
variable {f : XX → ℝ} (d : ContDiff ℝ (⊤:ℕ∞) f) (c : HasCompactSupport f)
include d c
lemma csq : HasCompactSupport fun x => f x^2 := c.comp_left (g:=fun t:ℝ => t^2) (by simp)
lemma icont {h : XX → ℝ} (k : Continuous h) : Integrable fun x => f x^2*h x := ((d.continuous.pow 2).mul k).integrable_of_hasCompactSupport (csq d c).mul_right
lemma idom {h : XX → ℝ} (k : Integrable fun x : XX => (∏ i, ga 1 (x i-0))*h x) : Integrable fun x => f x^2*h x := by
  have p (x : XX) : (∏ i, ga 1 (x i-0)) ≠ 0 := by unfold ga; /-> ⊢ ∏ i, rexp (-‖x i - 0‖ ^ 2 / 1) / √(π * 1) ^ 3 ≠ 0 -/ positivity
  have C : Continuous fun x : XX => f x^2*(∏ i, ga 1 (x i-0))⁻¹ := (d.continuous.pow 2).mul (Continuous.inv₀ (by unfold ga; fun_prop) p)
  obtain ⟨b,B⟩ := C.bounded_above_of_compact_support (csq d c).mul_right
  --> b : ℝ;  B : ∀ (x : XX), ‖f x ^ 2 * (∏ i, ga 1 (x i - 0))⁻¹‖ ≤ b
  exact (k.bdd_mul C.aestronglyMeasurable (.of_forall B)).congr (.of_forall fun x => by dsimp only; /-> x : XX  ⊢ f x ^ 2 * (∏ i, ga 1 (x i - 0))⁻¹ * ((∏ i, ga 1 (x i - 0)) * h x) = f x ^ 2 * h x -/ rw [mul_assoc,inv_mul_cancel_left₀ (p x)])
lemma inuc (i b) : Integrable fun x => f x^2*(1/‖x i-b‖) := idom d c (marg1 (fun _ => ga_int one_pos 0) (fun _ _ => ga_nn _ _) i (ga_V one_pos 0 b)).1
lemma iee : Integrable fun x => f x^2*Vee x := by
  simp only [Vee,mul_sum]
  --> ⊢ Integrable (fun x => ∑ x_1, ∑ i < x_1, f x ^ 2 * (1 / ‖x x_1 - x i‖)) volume
  refine integrable_finsetSum _ fun i _ => integrable_finsetSum _ fun j m => idom d c (marg2 (fun _ => ga_int one_pos 0) (fun _ _ => ga_nn _ _) i j (mem_Iio.1 m).ne' (fun x => ?_) (Kconv one_pos zero_le_one 0 0)).1
  --> i : Fin 16;  x✝ : i ∈ univ;  j : Fin 16;  m : j ∈ Iio i;  x : Space
  --> ⊢ HI (fun y => ga 1 (y - 0) * (1 / ‖x - y‖)) (Kk 1 (x - 0))
  exact (ga_V one_pos 0 x).cg (fun y => by rw [norm_sub_rev]) (by simp [KE])
lemma iN : Integrable fun x => f x^2*∑ i, ∑ c∈range 10, ZZ c*(1/‖x i-ce c‖) := by
  simp only [mul_sum,mul_left_comm (f _^2)]
  --> ⊢ Integrable (fun x => ∑ x_1, ∑ x_2 ∈ range 10, ↑(ZZ x_2) * (f x ^ 2 * (1 / ‖x x_1 - ce x_2‖))) volume
  exact integrable_finsetSum _ fun i _ => integrable_finsetSum _ fun j m => (inuc d c _ _).const_mul _
lemma iV : Integrable fun x => f x^2*Vt x := by
  simp only [Vt,mul_add,mul_sub]
  --> ⊢ Integrable (fun x => f x ^ 2 * Vee x - f x ^ 2 * ∑ i, ∑ c ∈ range 10, ↑(ZZ c) * (1 / ‖x i - ce c‖) + f x ^ 2 * NR) volume
  exact ((iee d c).sub (iN d c)).add (icont d c continuous_const)
lemma cder (v) : Continuous fun x => fderiv ℝ f x v := (d.continuous_fderiv (by simp)).clm_apply continuous_const
lemma ider (v : XX) : Integrable fun x : XX => fderiv ℝ f x v^2 := by
  simp only [sq]
  exact Continuous.integrable_of_hasCompactSupport ((cder d c v).mul (cder d c v)) (c.fderiv_apply ℝ v).mul_left
lemma ikin : Integrable (kin f) := integrable_finsetSum _ fun _ _ => integrable_finsetSum _ fun _ _ => (ider d c _).div_const _
lemma barta (v : XX) {P Q R : XX → ℝ} (p : ∀ x, P x≠0) (cp : Continuous P) (cq : Continuous Q) (cr : Continuous R)
    (a : ∀ x, HasDerivAt (fun t : ℝ => P (x+t • v)) (Q x) 0) (b : ∀ x, HasDerivAt (fun t : ℝ => Q (x+t • v)) (R x) 0) : 0 ≤ ∫ x, fderiv ℝ f x v^2+f x^2*(R x/P x) := by
  have C : Continuous fun x => Q x/P x := cq.div cp p
  have I := icont d c (h:=fun x => R x/P x-(Q x/P x)^2) ((cr.div cp p).sub (C.pow 2))
  --> I : Integrable (fun x => f x ^ 2 * (R x / P x - (Q x / P x) ^ 2)) volume
  have J : Integrable fun x => f x*(2*fderiv ℝ f x v)*(Q x/P x) := ((d.continuous.mul (continuous_const.mul (cder d c v))).mul C).integrable_of_hasCompactSupport c.mul_right.mul_right
  have E := integral_bilinear_hasLineDerivAt_right_eq_neg_left_of_integrable (μ:=volume) (B:=ContinuousLinearMap.mul ℝ ℝ) (v:=v) (f:=fun x => f x^2) (f':=fun x => f x*(2*fderiv ℝ f x v)) (g:=fun x => Q x/P x) (g':=fun x => R x/P x-(Q x/P x)^2) J I (icont d c C)
    (fun x _ => (HasDerivAt.pow ((d.differentiable (by simp) x).hasFDerivAt.hasLineDerivAt v) 2).congr_deriv (by simp; /-> x : XX;  x✝ : x ∈ tsupport fun x => Q x / P x  ⊢ 2 * f x * (fderiv ℝ f x) v = f x * (2 * (fderiv ℝ f x) v) -/ ring))
    (fun x _ => ((b x).div (a x) (p _)).congr_deriv (by have := p x; simp; /-> x : XX;  x✝ : x ∈ tsupport fun x => f x ^ 2;  this : P x ≠ 0  ⊢ (R x * P x - Q x * Q x) / P x ^ 2 = R x / P x - (Q x / P x) ^ 2 -/ field_simp))
  --> E : ∫ (x : XX), ((ContinuousLinearMap.mul ℝ ℝ) (f x ^ 2)) (R x / P x - (Q x / P x) ^ 2) = -∫ (x : XX), ((ContinuousLinearMap.mul ℝ ℝ) (f x * (2 * (fderiv ℝ f x) v))) (Q x / P x)
  simp only [ContinuousLinearMap.mul_apply'] at E
  --> E : ∫ (x : XX), f x ^ 2 * (R x / P x - (Q x / P x) ^ 2) = -∫ (x : XX), f x * (2 * (fderiv ℝ f x) v) * (Q x / P x)
  have H := (HI.rf I).add (HI.rf J)
  --> H : HI (fun x => f x ^ 2 * (R x / P x - (Q x / P x) ^ 2) + f x * (2 * (fderiv ℝ f x) v) * (Q x / P x)) ((∫ (x : XX), f x ^ 2 * (R x / P x - (Q x / P x) ^ 2)) + ∫ (x : XX), f x * (2 * (fderiv ℝ f x) v) * (Q x / P x))
  rw [E,neg_add_cancel] at H
  --> H : HI (fun x => f x ^ 2 * (R x / P x - (Q x / P x) ^ 2) + f x * (2 * (fderiv ℝ f x) v) * (Q x / P x)) 0
  refine H.2.ge.trans (integral_mono H.1 ((ider d c v).add (icont d c (cr.div cp p))) fun x => ?_)
  --> x : XX  ⊢ f x ^ 2 * (R x / P x - (Q x / P x) ^ 2) + f x * (2 * (fderiv ℝ f x) v) * (Q x / P x) ≤ …
  dsimp only; nlinarith [sq_nonneg (fderiv ℝ f x v-f x*(Q x/P x))]
lemma scale (F : Facts) {E} (H : ∀ f, particles.IsState f → E≤ particles.energy f) (s : ∀ (p : Equiv.Perm (Fin 16)) x, f (x∘p)=f x) : 0 ≤ (∫ x, kin f x)+∫ x, f x^2*(Vt x-E) := by
  have I : Integrable fun x => f x^2 := by simpa using icont d c (continuous_const (y:=1))
  rcases (integral_nonneg (μ:=volume) (f:=fun x => f x^2) fun x => sq_nonneg (f x)).eq_or_lt with z|z
  --> z : 0 = ∫ (x : XX), f x ^ 2
  · have Z := (integral_eq_zero_iff_of_nonneg (fun x => sq_nonneg (f x)) I).1 z.symm
    --> Z : (fun x => f x ^ 2) =ᵐ[volume] 0
    refine add_nonneg (integral_nonneg fun x => by unfold kin; positivity) (integral_nonneg_of_ae (Z.mono fun x (h : f x^2=0) => by simp [h]))
  --> z : 0 < ∫ (x : XX), f x ^ 2
  simp only [mul_sub]; rw [integral_sub (iV d c) (I.mul_const _),integral_mul_const]
  --> ⊢ 0 ≤ (∫ (x : XX), kin f x) + ((∫ (a : XX), f a ^ 2 * Vt a) - (∫ (a : XX), f a ^ 2) * E)
  obtain ⟨a,A⟩ : ∃ a:ℝ, a^2=(∫ x, f x^2)⁻¹ := ⟨_,sq_sqrt (inv_pos.2 z).le⟩
  have h := H (fun x => a*f x) ⟨contDiff_const.mul d,c.mul_left,by intro i j _ _ x; simp only [vconst,s]; simp,by simp only [mul_pow,integral_const_mul,A,inv_mul_cancel₀ z.ne']⟩
  --> h : E ≤ particles.energy fun x => a * f x
  have k x : kin (fun x => a*f x) x = a^2*kin f x := by
    simp [kin,fderiv_const_mul (d.differentiable (by simp) x),mul_pow,mul_sum,mul_div_assoc]
  simp only [en_eq F,k,mul_pow,mul_assoc,← mul_add,integral_const_mul] at h
  --> h : E ≤ a ^ 2 * ∫ (a : XX), kin f a + f a ^ 2 * Vt a
  rw [A,le_inv_mul_iff₀ z,integral_add (ikin d c) (iV d c)] at h; /-> h : (∫ (x : XX), f x ^ 2) * E ≤ (∫ (a : XX), kin f a) + ∫ (a : XX), f a ^ 2 * Vt a -/ linarith
end
def th (t : ℝ) := ∫ u in 0..t, smoothTransition (u-1)
lemma thc : Continuous fun u : ℝ => smoothTransition (u-1) := by fun_prop
lemma thd (t) : HasDerivAt th (smoothTransition (t-1)) t := (thc.integral_hasStrictDerivAt 0 t).hasDerivAt
lemma ths : ContDiff ℝ (⊤:ℕ∞) th := contDiff_infty_iff_deriv.2 ⟨fun t => (thd t).differentiableAt,by rw [funext fun t => (thd t).deriv]; /-> ⊢ ContDiff ℝ ↑⊤ fun t => (t - 1).smoothTransition -/ exact smoothTransition.contDiff.comp (by fun_prop)⟩
lemma th0 {t} (h : t≤1) : th t=0 := by
  rw [th,intervalIntegral.integral_congr (g:=fun _ => 0) fun u m => smoothTransition.zero_of_nonpos (sub_nonpos.2 (m.2.trans (max_le zero_le_one h)))]; /-> ⊢ ∫ (x : ℝ) in 0..t, 0 = 0 -/ simp
lemma thn {t} (h : 0≤ t) : 0≤ th t := intervalIntegral.integral_nonneg h fun _ _ => smoothTransition.nonneg _
lemma thu {t} (h : 0≤ t) : th t≤ t := (intervalIntegral.integral_mono (g:=fun _ => 1) h (thc.intervalIntegrable _ _) (by simp) fun _ => smoothTransition.le_one _).trans (by simp)
lemma thl {t} (h : 0≤ t) : t-2≤ th t := by
  rcases le_total t 2 with l|l
  --> l : t ≤ 2
  · linarith [thn h]
  --> l : 2 ≤ t
  have : th t-th 2 = _ := intervalIntegral.integral_interval_sub_left (thc.intervalIntegrable _ _) (thc.intervalIntegrable _ _)
  --> this : th t - th 2 = ∫ (x : ℝ) in 2..t, (x - 1).smoothTransition
  rw [intervalIntegral.integral_congr (g:=fun _ => 1) fun u m => smoothTransition.one_of_one_le (by rw [Set.uIcc_of_le l] at m; linarith [m.1])] at this
  --> this : th t - th 2 = ∫ (x : ℝ) in 2..t, 1
  simp at this; /-> this : th t - th 2 = t - 2 -/ linarith [thn zero_le_two]
lemma mix (F : Facts) {E} (H : ∀ f, particles.IsState f → E≤ particles.energy f) {ι : Type} [Fintype ι] (f : ι → XX → ℝ) (d : ∀ i, ContDiff ℝ (⊤:ℕ∞) (f i)) (S : XX → ℝ) (hS : S = fun x => ∑ i, f i x^2)
    (s : ∀ (p : Equiv.Perm (Fin 16)) x, S (x∘p)=S x) (z : Tendsto S (cocompact _) (𝓝 0)) {T V} (hT : HI (fun x => ∑ i, kin (f i) x) T) (hV : HI (fun x => S x*(Vt x-E)) V) : 0≤ T+V := by
  have p x : 0≤ S x := by rw [hS]; /-> ⊢ 0 ≤ (fun x => ∑ i, f i x ^ 2) x -/ positivity
  have dS : ContDiff ℝ (⊤:ℕ∞) S := hS ▸ ContDiff.sum fun i _ => (d i).pow 2
  let u (n:ℝ) x := th (n*√(S x))/n
  have Z n {l} (h : Tendsto S l (𝓝 0)) : u n =ᶠ[l] fun _ => 0 := ((h.sqrt.const_mul n).eventually_le_const (u:=1) (by simp)).mono fun x h => by simp [u,th0 h]
  --> Z : ∀ (n : ℝ) {l : Filter XX}, Tendsto S l (𝓝 0) → u n =ᶠ[l] fun x => 0
  have Y n x (h : S x=0) := Z n (h ▸ dS.continuous.tendsto x)
  --> Y : ∀ (n : ℝ) (x : XX), S x = 0 → u n =ᶠ[𝓝 x] fun x => 0
  have du n : ContDiff ℝ (⊤:ℕ∞) (u n) := contDiff_iff_contDiffAt.2 fun x => by
    --> n : ℝ;  x : XX  ⊢ ContDiffAt ℝ (↑⊤) (u n) x
    by_cases h : S x=0
    --> h : S x = 0
    · exact contDiffAt_const.congr_of_eventuallyEq (Y n x h)
    --> h : ¬S x = 0
    · exact (ths.contDiffAt.comp x (contDiffAt_const.mul (dS.contDiffAt.sqrt h))).div_const n
  have cu n : HasCompactSupport (u n) := by rw [hasCompactSupport_iff_eventuallyEq,coclosedCompact_eq_cocompact]; /-> ⊢ u n =ᶠ[cocompact XX] 0 -/ exact Z n z
  have K n (hn : 0<n) x v : fderiv ℝ (u n) x v^2 ≤ ∑ i, fderiv ℝ (f i) x v^2 := by
    by_cases h : S x=0
    --> h : S x = 0
    · rw [(Y n x h).fderiv_eq]; simp; /-> ⊢ 0 ≤ ∑ i, (fderiv ℝ (f i) x) v ^ 2 -/ positivity
    --> h : ¬S x = 0
    have q := (p x).lt_of_ne' h
    --> q : 0 < S x
    have D : HasFDerivAt S (∑ i, (2*f i x) • fderiv ℝ (f i) x) x := by
      rw [hS]; /-> ⊢ HasFDerivAt (fun x => ∑ i, f i x ^ 2) (∑ i, (2 * f i x) • fderiv ℝ (f i) x) x -/ exact HasFDerivAt.fun_sum fun i _ => by simpa using ((d i).differentiable (by simp) x).hasFDerivAt.pow 2
    have D2 : HasFDerivAt (u n) _ x := ((thd _).comp_hasFDerivAt x ((D.sqrt h).const_mul n)).mul_const n⁻¹
    --> D2 : HasFDerivAt (u n) (n⁻¹ • (n * √(S x) - 1).smoothTransition • n • (1 / (2 * √(S x))) • ∑ i, (2 * f i x) • fderiv ℝ (f i) x) x
    have e : fderiv ℝ (u n) x v = smoothTransition (n*√(S x)-1)*((∑ i, f i x*fderiv ℝ (f i) x v)/√(S x)) := by
      rw [D2.fderiv]; simp [mul_assoc,← mul_sum]; /-> ⊢ n⁻¹ * ((n * √(S x) - 1).smoothTransition * (n * ((√(S x))⁻¹ * ∑ i, f i x * (fderiv ℝ (f i) x) v))) = … -/ field_simp
    rw [e,mul_pow]
    --> ⊢ (n * √(S x) - 1).smoothTransition ^ 2 * ((∑ i, f i x * (fderiv ℝ (f i) x) v) / √(S x)) ^ 2 ≤ ∑ i, (fderiv ℝ (f i) x) v ^ 2
    refine (mul_le_of_le_one_left (sq_nonneg _) (pow_le_one₀ (smoothTransition.nonneg _) (smoothTransition.le_one _))).trans ?_
    --> ⊢ ((∑ i, f i x * (fderiv ℝ (f i) x) v) / √(S x)) ^ 2 ≤ ∑ i, (fderiv ℝ (f i) x) v ^ 2
    rw [div_pow,sq_sqrt q.le,div_le_iff₀' q,hS]; /-> ⊢ (∑ i, f i x * (fderiv ℝ (f i) x) v) ^ 2 ≤ (fun x => ∑ i, f i x ^ 2) x * ∑ i, (fderiv ℝ (f i) x) v ^ 2 -/ exact sum_mul_sq_le_sq_mul_sq _ _ _
  have B n (hn : 0<n) x : 0≤ u n x ∧ u n x≤√(S x) ∧ √(S x)-2/n≤ u n x := by
    have q : 0≤ n*√(S x) := by positivity
    exact ⟨div_nonneg (thn q) hn.le,(div_le_iff₀' hn).2 (thu q),(le_div_iff₀' hn).2 (le_of_eq_of_le (by field_simp) (thl q))⟩
  have ev := eventually_gt_atTop (0:ℝ)
  --> ev : ∀ᶠ (x : ℝ) in atTop, 0 < x
  have L : Tendsto (fun n => ∫ x, u n x^2*(Vt x-E)) atTop (𝓝 V) := by
    rw [← hV.2]
    --> ⊢ Tendsto (fun n => ∫ (x : XX), u n x ^ 2 * (Vt x - E)) atTop (𝓝 (∫ (x : XX), (fun x => S x * (Vt x - E)) x))
    refine tendsto_integral_filter_of_dominated_convergence _ (.of_forall fun n => ((du n).continuous.pow 2).aestronglyMeasurable.mul (Measurable.aestronglyMeasurable (by unfold Vt Vee; fun_prop))) (ev.mono fun n h => .of_forall fun x => ?_) hV.1.norm (.of_forall fun x => ?_)
    --> n : ℝ;  h : 0 < n;  x : XX  ⊢ ‖u n x ^ 2 * (Vt x - E)‖ ≤ ‖S x * (Vt x - E)‖
    · rw [norm_mul,norm_mul,norm_of_nonneg (p x),norm_of_nonneg (sq_nonneg _)]
      --> ⊢ u n x ^ 2 * ‖Vt x - E‖ ≤ S x * ‖Vt x - E‖
      exact mul_le_mul_of_nonneg_right ((le_sqrt (B n h x).1 (p x)).1 (B n h x).2.1) (norm_nonneg _)
    --> x : XX  ⊢ Tendsto (fun n => u n x ^ 2 * (Vt x - E)) atTop (𝓝 (S x * (Vt x - E)))
    · rw [← sq_sqrt (p x)]
      --> ⊢ Tendsto (fun n => u n x ^ 2 * (Vt x - E)) atTop (𝓝 (√(S x) ^ 2 * (Vt x - E)))
      refine (Tendsto.pow ?_ 2).mul_const _
      --> ⊢ Tendsto (fun n => u n x) atTop (𝓝 √(S x))
      exact tendsto_of_tendsto_of_tendsto_of_le_of_le' (by simpa using (tendsto_id.const_div_atTop (2:ℝ)).const_sub √(S x)) tendsto_const_nhds (ev.mono fun n h => (B n h x).2.2) (ev.mono fun n h => (B n h x).2.1)
  refine ge_of_tendsto (L.const_add T) (ev.mono fun n h => (scale (du n) (cu n) F H fun p x => by simp only [u,s]).trans (add_le_add ?_ le_rfl))
  --> n : ℝ;  h : 0 < n  ⊢ ∫ (x : XX), kin (u n) x ≤ T
  rw [← hT.2]
  --> ⊢ ∫ (x : XX), kin (u n) x ≤ ∫ (x : XX), (fun x => ∑ i, kin (f i) x) x
  refine integral_mono (ikin (du n) (cu n)) hT.1 fun x => ?_
  --> x : XX  ⊢ kin (u n) x ≤ ∑ i, kin (f i) x
  simp only [kin]; rw [sum_comm (s:=(univ : Finset ι))]
  --> ⊢ ∑ i, ∑ k, (fderiv ℝ (u n) x) (Pi.single i (ek k)) ^ 2 / 2 ≤ ∑ y, ∑ x_1, ∑ k, (fderiv ℝ (f x_1) x) (Pi.single y (ek k)) ^ 2 / 2
  refine sum_le_sum fun i _ => ?_
  --> i : Fin 16;  x✝ : i ∈ univ  ⊢ … ≤ ∑ x_1, ∑ k, (fderiv ℝ (f x_1) x) (Pi.single i (ek k)) ^ 2 / 2
  rw [sum_comm]; refine sum_le_sum fun k _ => ?_
  --> k : Fin 3;  x✝ : k ∈ univ
  --> ⊢ (fderiv ℝ (u n) x) (Pi.single i (ek k)) ^ 2 / 2 ≤ ∑ x_1, (fderiv ℝ (f x_1) x) (Pi.single i (ek k)) ^ 2 / 2
  rw [← sum_div]; /-> ⊢ (fderiv ℝ (u n) x) (Pi.single i (ek k)) ^ 2 / 2 ≤ (∑ i_1, (fderiv ℝ (f i_1) x) (Pi.single i (ek k)) ^ 2) / 2 -/ linarith [K n h x (Pi.single i (ek k))]
lemma Vsym (p : Equiv.Perm (Fin 16)) (x : XX) : Vt (x∘p)=Vt x := by
  have e (x : XX) : Vee x = (∑ i, ∑ j, 1/‖x i-x j‖)/2 := by
    have B i j : 1/‖x i-x j‖ = (if j∈Iio i then 1/‖x i-x j‖ else 0)+(if i∈Iio j then 1/‖x j-x i‖ else 0) := by
      rcases lt_trichotomy i j with l|l|l
      --> l : i < j
      · simp [l,l.not_gt,norm_sub_rev]
      --> l : i = j
      · simp [l]
      --> l : j < i
      · simp [l,l.not_gt]
    rw [sum_congr rfl fun i _ => sum_congr rfl fun j _ => B i j]
    --> ⊢ Vee x = (∑ i, ∑ j, ((if j ∈ Iio i then 1 / ‖x i - x j‖ else 0) + if i ∈ Iio j then 1 / ‖x j - x i‖ else 0)) / 2
    simp only [sum_add_distrib]
    --> ⊢ Vee x = ((∑ x_1, ∑ x_2, if x_2 ∈ Iio x_1 then 1 / ‖x x_1 - x x_2‖ else 0) + ∑ x_1, ∑ x_2, if x_1 ∈ Iio x_2 then 1 / ‖x x_2 - x x_1‖ else 0) / 2
    rw [sum_comm (f:=fun i j => if i∈Iio j then 1/‖x j-x i‖ else 0)]
    --> ⊢ Vee x = (… + ∑ y, ∑ x_1, if x_1 ∈ Iio y then 1 / ‖x y - x x_1‖ else 0) / 2
    simp only [sum_ite_mem,univ_inter,Vee]; /-> ⊢ ∑ i, ∑ j < i, 1 / ‖x i - x j‖ = (∑ i, ∑ j < i, 1 / ‖x i - x j‖ + ∑ i, ∑ j < i, 1 / ‖x i - x j‖) / 2 -/ ring
  simp only [Vt,e,Function.comp]
  --> ⊢ (∑ x_1, ∑ x_2, 1 / ‖x (p x_1) - x (p x_2)‖) / 2 - ∑ x_1, ∑ x_2 ∈ range 10, ↑(ZZ x_2) * (1 / ‖x (p x_1) - ce x_2‖) + NR = (∑ i, ∑ j, 1 / ‖x i - x j‖) / 2 - ∑ i, ∑ c ∈ range 10, ↑(ZZ c) * (1 / ‖x i - ce c‖) + NR
  rw [p.sum_comp (fun i => ∑ c∈range 10, ZZ c*(1/‖x i-ce c‖)) (s:=univ) (by simp), Fintype.sum_equiv p _ (fun i => ∑ j, 1/‖x i-x j‖) fun i => Equiv.sum_comp p fun j => 1/‖x (p i)-x j‖]
lemma vari (F : Facts) {E} (H : ∀ f, particles.IsState f → E≤ particles.energy f) [Fintype (Equiv.Perm (Fin 16))] (f : XX → ℝ) (d : ContDiff ℝ (⊤:ℕ∞) f) (z : Tendsto f (cocompact _) (𝓝 0)) {T V} (hT : HI (kin f) T) (hV : HI (fun x => f x^2*(Vt x-E)) V) : 0≤ T+V := by
  let L (p : Equiv.Perm (Fin 16)) : XX ≃L[ℝ] XX := (LinearEquiv.funCongrLeft ℝ Space p).toContinuousLinearEquiv
  have Le (p : Equiv.Perm (Fin 16)) (x : XX) : L p x = x∘p := rfl
  have tr (p : Equiv.Perm (Fin 16)) {h : XX → ℝ} {v} (a : HI h v) : HI (fun x : XX => h (x∘p)) v := by
    have m := (volume_measurePreserving_piCongrLeft (fun _ => Space) p).symm
    --> m : MeasurePreserving (⇑(MeasurableEquiv.piCongrLeft (fun x => Space) p).symm) volume volume
    exact ⟨m.integrable_comp_of_integrable a.1,(m.integral_comp' h).trans a.2⟩
  have k (p : Equiv.Perm (Fin 16)) (x : XX) : kin (f ∘ L p) x = kin f (x∘p) := by
    refine (Fintype.sum_equiv p _ _ fun i => sum_congr rfl fun k _ => ?_).symm
    --> i : Fin 16;  k : Fin 3;  x✝ : k ∈ univ
    --> ⊢ (fderiv ℝ f (x ∘ ⇑p)) (Pi.single i (ek k)) ^ 2 / 2 = (fderiv ℝ (f ∘ ⇑(L p)) x) (Pi.single (p i) (ek k)) ^ 2 / 2
    rw [(L p).comp_right_fderiv]
    --> ⊢ … = (fderiv ℝ f ((L p) x) ∘SL ↑(L p)) (Pi.single (p i) (ek k)) ^ 2 / 2
    have : L p (Pi.single (p i) (ek k)) = Pi.single i (ek k) := by funext j; /-> j : Fin 16  ⊢ (L p) (Pi.single (p i) (ek k)) j = Pi.single i (ek k) j -/ simp [Le,Pi.single_apply]
    rw [← this]; /-> ⊢ (fderiv ℝ f (x ∘ ⇑p)) ((L p) (Pi.single (p i) (ek k))) ^ 2 / 2 = … -/ rfl
  have := mix F H (fun p => f ∘ L p) (fun p => d.comp (L p).contDiff) _ rfl (fun p x => Fintype.sum_equiv (Equiv.mulLeft p) _ _ fun _ => rfl)
    (by simpa using tendsto_finsetSum univ fun p _ => (z.comp (L p).toHomeomorph.isClosedEmbedding.tendsto_cocompact).pow 2)
    (HI.sum univ fun p _ => (tr p hT).cg (fun x => (k p x).symm) rfl)
    ((HI.sum univ fun p _ => tr p hV).cg (fun x => by simp only [Vsym,sum_mul,Function.comp_apply,Le]) rfl)
  --> this : 0 ≤ ∑ i, T + ∑ i, V
  rw [← sum_add_distrib] at this
  --> this : 0 ≤ ∑ x, (T + V)
  by_contra h
  --> h : ¬0 ≤ T + V  ⊢ False
  exact (sum_neg (fun _ _ => not_le.1 h) univ_nonempty).not_ge this
end
noncomputable section
open MeasureTheory Real Finset Numerics Filter Topology
def orb (i : ℕ) (y : Space) := ∑ a∈range nb, cf i a*ga (bt a) (y-vec (bp a))
def dorb (i : ℕ) (k) (y : Space) := ∑ a∈range nb, cf i a*dg (bt a) k (y-vec (bp a))
def Psi (x : XX) := ∏ i : Fin 16, orb i (x i)
lemma SSe (a b) : ga (bt a+bt b) (vec (bp a)-vec (bp b)) = SS a b := by rw [ga,vsq]; /-> ⊢ rexp ((-∑ k ∈ range 3, (bp a k - bp b k) ^ 2) / (bt a + bt b)) / √(π * (bt a + bt b)) ^ 3 = SS a b -/ rfl
lemma GGe (a b c d) : GG a b c d = KK (WW a b+WW c d) (∑ k∈range 3, (PP a b k-PP c d k)^2) := by
  have w a b : WW (min a b) (max a b)=WW a b := by rcases le_total a b with h|h <;> simp [h,WW,add_comm,mul_comm]
  have p a b k : PP (min a b) (max a b) k=PP a b k := by rcases le_total a b with h|h <;> simp [h,PP,add_comm]
  simp only [GG,G0,w,p,min_le_max,and_self,if_true]
lemma orbs (i) : ContDiff ℝ (⊤:ℕ∞) (orb i) := ContDiff.sum fun _ _ => contDiff_const.mul ((((contDiff_id.sub contDiff_const).norm_sq ℝ).neg.div_const _).exp.div_const _)
lemma Psis : ContDiff ℝ (⊤:ℕ∞) Psi := contDiff_prod fun i _ => (orbs i).comp (contDiff_apply ℝ Space i)
lemma Psid (x i k) : fderiv ℝ Psi x (Pi.single i (ek k)) = dorb i k (x i)*∏ j∈univ.erase i, orb j (x j) := by
  have D : HasDerivAt (fun t : ℝ => orb i (x i+t • ek k)) (dorb i k (x i)) 0 :=
    HasDerivAt.fun_sum fun a _ => ((((dnsq (x i) (vec (bp a)) k).fun_neg.div_const (bt a)).exp.div_const _).congr_deriv (by simp only [dg,ga,zero_smul,add_zero]; ring)).const_mul _
  refine HasDerivAt.unique ((Psis.differentiable (by simp) x).hasFDerivAt.hasLineDerivAt _) ((D.mul_const _).congr_of_eventuallyEq (.of_forall fun t => ?_))
  --> t : ℝ
  --> ⊢ (fun t => Psi (x + t • Pi.single i (ek k))) t = (fun y => orb (↑i) (x i + y • ek k) * ∏ j ∈ univ.erase i, orb (↑j) (x j)) t
  dsimp only [Psi]; rw [← mul_prod_erase _ _ (mem_univ i)]
  --> ⊢ orb (↑i) ((x + t • Pi.single i (ek k)) i) * ∏ x_1 ∈ univ.erase i, orb (↑x_1) ((x + t • Pi.single i (ek k)) x_1) = orb (↑i) (x i + t • ek k) * ∏ j ∈ univ.erase i, orb (↑j) (x j)
  exact congrArg₂ _ (by simp) (prod_congr rfl fun j m => by simp [ne_of_mem_erase m])
section
variable (F : Facts)
include F
lemma btp {a} (m : a∈range nb) : 0<bt a := F.2.2.2.2.2.1 a (mem_range.1 m)
lemma WWp {a b} (m : a∈range nb) (n : b∈range nb) : 0<WW a b := by have := btp F m; have := btp F n; unfold WW; /-> this✝ : 0 < bt a;  this : 0 < bt b  ⊢ 0 < bt a * bt b / (bt a + bt b) -/ positivity
lemma orbI (i) {h : Space → ℝ} {v : ℕ → ℕ → ℝ} (H : ∀ a b, 0<WW a b → HI (fun y => ga (WW a b) (y-vec (PP a b))*h y) (v a b)) : HI (fun y => orb i y^2*h y) (∑ a∈range nb, ∑ b∈range nb, DM i a b*v a b) := by
  refine (HI.sum _ fun a m => HI.sum _ fun b n => (H a b (WWp F m n)).mul (DM i a b)).cg (fun y => ?_) rfl
  --> y : Space
  --> ⊢ ∑ i_1 ∈ range nb, ∑ i_2 ∈ range nb, DM i i_1 i_2 * (ga (WW i_1 i_2) (y - vec (PP i_1 i_2)) * h y) = orb i y ^ 2 * h y
  rw [sq,orb,sum_mul_sum]; simp only [sum_mul]
  --> ⊢ … = ∑ x ∈ range nb, ∑ i_1 ∈ range nb, cf i x * ga (bt x) (y - vec (bp x)) * (cf i i_1 * ga (bt i_1) (y - vec (bp i_1))) * h y
  refine sum_congr rfl fun a m => sum_congr rfl fun b n => ?_
  --> a : ℕ;  m : a ∈ range nb;  b : ℕ;  n : b ∈ range nb
  --> ⊢ DM i a b * (ga (WW a b) (y - vec (PP a b)) * h y) = cf i a * ga (bt a) (y - vec (bp a)) * (cf i b * ga (bt b) (y - vec (bp b))) * h y
  have e := ga_mul (btp F m) (btp F n) (vec (bp a)) (vec (bp b)) y
  --> e : ga (bt a) (y - vec (bp a)) * ga (bt b) (y - vec (bp b)) = ga (bt a + bt b) (vec (bp a) - vec (bp b)) * ga (bt a * bt b / (bt a + bt b)) (y - mid (bt a) (bt b) (vec (bp a)) (vec (bp b)))
  rw [SSe,show mid (bt a) (bt b) (vec (bp a)) (vec (bp b)) = vec (PP a b) by ext k; fin_cases k <;> simp [mid,vec,PP] <;> ring] at e
  --> e : … = SS a b * ga (bt a * bt b / (bt a + bt b)) (y - vec (PP a b))
  unfold DM WW; /-> ⊢ cf i a * cf i b * SS a b * (ga (bt a * bt b / (bt a + bt b)) (y - vec (PP a b)) * h y) = … -/ linear_combination -cf i a*cf i b*h y*e
lemma orbN (i : Fin 16) : HI (fun y => orb i y^2) 1 := by
  refine (orbI F i (h:=fun _ => 1) (v:=fun _ _ => 1) fun a b w => by simpa using ga_int w _).cg (by simp) ?_
  --> ⊢ ∑ a ∈ range nb, ∑ b ∈ range nb, DM (↑i) a b * 1 = 1
  have p := F.2.2.2.2.2.2.1 i i.2
  --> p : 0 < NN ↑i
  simp only [DM,cf,div_mul_div_comm,mul_self_sqrt p.le,mul_one]
  --> ⊢ ∑ x ∈ range nb, ∑ x_1 ∈ range nb, bc (↑i) x * bc (↑i) x_1 / NN ↑i * SS x x_1 = 1
  simp only [div_mul_eq_mul_div,← sum_div]; /-> ⊢ (∑ i_1 ∈ range nb, ∑ i_2 ∈ range nb, bc (↑i) i_1 * bc (↑i) i_2 * SS i_1 i_2) / NN ↑i = 1 -/ exact div_self p.ne'
lemma orbT (i) : HI (fun y => ∑ k, dorb i k y^2) (TT i) := by
  refine (HI.sum _ fun a m => HI.sum _ fun b n => (ga_kin (btp F m) (btp F n) (vec (bp a)) (vec (bp b))).mul (cf i a*cf i b)).cg (fun y => ?_) (by simp only [TT,DM,SSe,vsq,BD,mul_assoc])
  --> y : Space
  --> ⊢ ∑ i_1 ∈ range nb, ∑ i_2 ∈ range nb, cf i i_1 * cf i i_2 * ∑ j, dg (bt i_1) j (y - vec (bp i_1)) * dg (bt i_2) j (y - vec (bp i_2)) = ∑ k, dorb i k y ^ 2
  simp only [Fin.sum_univ_three,sq,dorb,sum_mul_sum,← sum_add_distrib]
  exact sum_congr rfl fun a m => sum_congr rfl fun b n => by ring
lemma PsiT : HI (kin Psi) (∑ i : Fin 16, TT i/2) := by
  refine HI.sum _ fun i _ => ?_
  --> i : Fin 16;  x✝ : i ∈ univ
  --> ⊢ HI (fun x => ∑ k, (fderiv ℝ Psi x) (Pi.single i (ek k)) ^ 2 / 2) (TT ↑i / 2)
  let r (j : Fin 16) y := if j=i then ∑ k, dorb i k y^2 else orb j y^2
  have R j : HI (r j) (if j=i then TT i else 1) := by
    by_cases h : j=i <;> simp only [r,h,if_true,if_false]; /-> h : j = i  ⊢ HI (fun y => ∑ k, dorb (↑i) k y ^ 2) (TT ↑i) -/ exacts [orbT F i,orbN F j]
  have H : HI (fun x : XX => ∏ j, r j (x j)) (TT i) := ⟨Integrable.fintype_prod fun j => (R j).1,by rw [volume_pi,integral_fintype_prod_eq_prod]; /-> ⊢ ∏ i, ∫ (x : Space), r i x = TT ↑i -/ simp [(R _).2]⟩
  refine (H.div 2).cg (fun x => ?_) rfl
  --> x : XX  ⊢ (∏ j, r j (x j)) / 2 = ∑ k, (fderiv ℝ Psi x) (Pi.single i (ek k)) ^ 2 / 2
  simp only [Psid,mul_pow,← sum_div,← sum_mul,← prod_pow]
  --> ⊢ (∏ j, r j (x j)) / 2 = ((∑ i_1, dorb (↑i) i_1 (x i) ^ 2) * ∏ x_1 ∈ univ.erase i, orb (↑x_1) (x x_1) ^ 2) / 2
  rw [← mul_prod_erase _ _ (mem_univ i),prod_congr rfl (g:=fun j : Fin 16 => orb j (x j)^2) fun j m => if_neg (ne_of_mem_erase m)]
  --> ⊢ (r i (x i) * ∏ j ∈ univ.erase i, orb (↑j) (x j) ^ 2) / 2 = …
  simp [r]
lemma Psiz : Tendsto Psi (cocompact _) (𝓝 0) := by
  have B i : ∃ C, 0≤ C ∧ ∀ y, ‖orb i y‖ ≤ C*exp (-‖y‖) := by
    refine ⟨∑ a∈range nb, ‖cf i a‖*(exp (bt a+‖vec (bp a)‖)/√(π*bt a)^3),by positivity,fun y => ?_⟩
    --> y : Space
    --> ⊢ ‖orb i y‖ ≤ (∑ a ∈ range nb, ‖cf i a‖ * (rexp (bt a + ‖vec (bp a)‖) / √(π * bt a) ^ 3)) * rexp (-‖y‖)
    rw [sum_mul]; refine norm_sum_le_of_le _ fun a m => ?_
    --> a : ℕ;  m : a ∈ range nb  ⊢ ‖cf i a * ga (bt a) (y - vec (bp a))‖ ≤ … * rexp (-‖y‖)
    have p := btp F m
    --> p : 0 < bt a
    rw [norm_mul,norm_of_nonneg (ga_nn _ _),ga,mul_assoc,div_mul_eq_mul_div,← exp_add]
    --> ⊢ ‖cf i a‖ * (rexp (-‖y - vec (bp a)‖ ^ 2 / bt a) / √(π * bt a) ^ 3) ≤ ‖cf i a‖ * (rexp (bt a + ‖vec (bp a)‖ + -‖y‖) / √(π * bt a) ^ 3)
    gcongr
    --> ⊢ -‖y - vec (bp a)‖ ^ 2 / bt a ≤ bt a + ‖vec (bp a)‖ + -‖y‖
    rw [div_le_iff₀ p]; /-> ⊢ -‖y - vec (bp a)‖ ^ 2 ≤ (bt a + ‖vec (bp a)‖ + -‖y‖) * bt a -/ nlinarith [norm_sub_norm_le y (vec (bp a)),sq_nonneg (‖y-vec (bp a)‖-bt a/2)]
  choose C p B using B
  --> C : ℕ → ℝ;  p : ∀ (i : ℕ), 0 ≤ C i;  B : ∀ (i : ℕ) (y : Space), ‖orb i y‖ ≤ C i * rexp (-‖y‖)
  refine squeeze_zero_norm (a:=fun x => (∏ i : Fin 16, C i)*exp (-‖x‖)) (fun x => ?_) (by simpa using (tendsto_exp_neg_atTop_nhds_zero.comp (tendsto_norm_cocompact_atTop (E:=XX))).const_mul (∏ i : Fin 16, C i))
  --> x : XX  ⊢ ‖Psi x‖ ≤ (∏ i, C ↑i) * rexp (-‖x‖)
  rw [Psi,norm_prod]
  --> ⊢ ∏ b, ‖orb (↑b) (x b)‖ ≤ (∏ i, C ↑i) * rexp (-‖x‖)
  refine (prod_le_prod (fun _ _ => norm_nonneg _) fun (i : Fin 16) _ => B i (x i)).trans ?_
  --> ⊢ ∏ i, C ↑i * rexp (-‖x i‖) ≤ (∏ i, C ↑i) * rexp (-‖x‖)
  rw [prod_mul_distrib,← exp_sum,sum_neg_distrib]
  --> ⊢ (∏ x, C ↑x) * rexp (-∑ x_1, ‖x x_1‖) ≤ (∏ i, C ↑i) * rexp (-‖x‖)
  exact mul_le_mul_of_nonneg_left (exp_le_exp.2 (neg_le_neg ((pi_norm_le_iff_of_nonneg (by positivity)).2 fun i => single_le_sum (fun j _ => norm_nonneg (x j)) (mem_univ i)))) (prod_nonneg fun _ _ => p _)
lemma upper {E} (H : ∀ f, particles.IsState f → E≤ particles.energy f) : E≤ UB := by
  have p (i : Fin 16) y := sq_nonneg (orb i y)
  --> p : ∀ (i : Fin 16) (y : Space), 0 ≤ orb (↑i) y ^ 2
  have V (i : Fin 16) c := marg1 (orbN F) p i (v:=VV i c) (orbI F i fun a b w => (ga_V w _ (ce c)).cg (fun _ => rfl) (by rw [KE w,ce,vsq]))
  --> V : ∀ (i : Fin 16) (c : ℕ), HI (fun x => (∏ i, orb (↑i) (x i) ^ 2) * (1 / ‖x i - ce c‖)) (VV (↑i) c)
  have J (i j : Fin 16) (m : j∈Iio i) : HI (fun x : XX => (∏ i : Fin 16, orb i (x i)^2)*(1/‖x i-x j‖)) (JF i j) := by
    refine marg2 (orbN F) p i j (mem_Iio.1 m).ne' (fun x => orbI F j (v:=fun a b => Kk (WW a b) (x-vec (PP a b))) fun a b w => (ga_V w (vec (PP a b)) x).cg (fun y => by rw [norm_sub_rev]) (by rw [KE w,KE w,norm_sub_rev])) ?_
    --> ⊢ HI (fun y => orb (↑i) y ^ 2 * ∑ a ∈ range nb, ∑ b ∈ range nb, DM (↑j) a b * Kk (WW a b) (y - vec (PP a b))) (JF ↑i ↑j)
    simp only [mul_sum,mul_left_comm (orb _ _^2)]
    --> ⊢ HI (fun y => ∑ x ∈ range nb, ∑ x_1 ∈ range nb, DM (↑j) x x_1 * (orb (↑i) y ^ 2 * Kk (WW x x_1) (y - vec (PP x x_1)))) (JF ↑i ↑j)
    exact HI.sum _ fun c m => HI.sum _ fun d n => HI.mul (orbI F i fun a b w => (Kconv w (WWp F m n).le _ _).cg (fun _ => rfl) (by rw [KE (add_pos w (WWp F m n)),vsq,GGe])) _
  have W := (HI.sum univ fun i _ => (HI.sum _ (J i)).sub (HI.sum (range 10) fun c _ => (V i c).mul (ZZ c))).add ((marg0 (orbN F) p).mul (NR-E))
  --> W : HI (fun x => ∑ i, (∑ i_1 < i, (∏ i, orb (↑i) (x i) ^ 2) * (1 / ‖x i - x i_1‖) - ∑ i_1 ∈ range 10, ↑(ZZ i_1) * ((∏ i, orb (↑i) (x i) ^ 2) * (1 / ‖x i - ce i_1‖))) + (NR - E) * ∏ i, orb (↑i) (x i) ^ 2) (∑ i, (∑ i_1 < i, JF ↑i ↑i_1 - ∑ i_1 ∈ range 10, ↑(ZZ i_1) * VV (↑i) i_1) + (NR - E) * 1)
  have := vari F H Psi Psis (Psiz F) (PsiT F) (W.cg (fun x => by
    --> x : XX
    --> ⊢ ∑ i, (∑ i_1 < i, (∏ i, orb (↑i) (x i) ^ 2) * (1 / ‖x i - x i_1‖) - ∑ i_1 ∈ range 10, ↑(ZZ i_1) * ((∏ i, orb (↑i) (x i) ^ 2) * (1 / ‖x i - ce i_1‖))) + (NR - E) * ∏ i, orb (↑i) (x i) ^ 2 = Psi x ^ 2 * (Vt x - E)
    simp only [prod_pow,Psi,Vt,Vee,sum_sub_distrib,mul_left_comm (ZZ _:ℝ),← mul_sum]; ring) rfl)
  --> this : 0 ≤ ∑ i, TT ↑i / 2 + (∑ i, (∑ i_1 < i, JF ↑i ↑i_1 - ∑ i_1 ∈ range 10, ↑(ZZ i_1) * VV (↑i) i_1) + (NR - E) * 1)
  have e (i : Fin 16) : ∑ j∈Iio i, JF i j = ∑ j∈range i, JF i j := by rw [← Nat.Iio_eq_range,← Fin.map_valEmbedding_Iio,sum_map]; /-> ⊢ ∑ j < i, JF ↑i ↑j = ∑ x < i, JF (↑i) (Fin.valEmbedding x) -/ rfl
  simp only [e] at this
  --> this : 0 ≤ ∑ i, TT ↑i / 2 + (∑ x, (∑ j ∈ range ↑x, JF (↑x) j - ∑ i ∈ range 10, ↑(ZZ i) * VV (↑x) i) + (NR - E) * 1)
  simp only [UB,sum_range (n:=16)]; /-> ⊢ E ≤ ∑ i, TT ↑i / 2 + (∑ i, (∑ j ∈ range ↑i, JF (↑i) j - ∑ c ∈ range 10, ↑(ZZ c) * VV (↑i) c) + NR) -/ linarith
end
end
noncomputable section
open MeasureTheory Real Finset Numerics Filter Topology
def ro (δ : ℝ) (y : Space) := √(‖y‖^2+δ)
lemma rop {δ} (h : 0<δ) (y) : 0<ro δ y := by unfold ro; positivity
lemma ros {δ} (h : 0<δ) (y) : ro δ y^2=‖y‖^2+δ := sq_sqrt (by positivity)
lemma rol {δ} (h : 0<δ) (y) : ‖y‖≤ ro δ y := le_sqrt_of_sq_le (by linarith)
def UU (c s : ℕ) (r : ℝ) := ∑ k∈range 11, qq c k*KK (sv s+qt c k) (r^2)
def Good (r : ℕ → ℝ) := ∃ s<64, 0 ≤ ∑ c∈range 10, (ph 1 c (r c)/r c-ph 2 c (r c)/2) + (∑ c∈range 10, (UU c s (r c)-ZZ c/r c)-SE s)*∑ c∈range 10, ph 0 c (r c)
lemma RRn (a) : 0≤ RR a := by unfold RR; /-> ⊢ 0 ≤ ↑(RN a) / 64000000 -/ positivity
lemma RRm {a b} (h : a≤ b) : RR a≤ RR b := by unfold RR RN; /-> ⊢ ↑(a * a / 4) / 64000000 ≤ ↑(b * b / 4) / 64000000 -/ gcongr
lemma if1 {p : Prop} [Decidable p] (h : (if p then 1 else 0)=1) : p := by by_contra n; simp [n] at h
lemma splt {d} (h : d<10) (f : ℕ → ℝ) : ∑ c∈range 10, f c = f d+∑ c∈range 10, if c=d then 0 else f c := by
  rw [← add_sum_erase _ _ (mem_range.2 h)]; /-> ⊢ f d + ∑ x ∈ (range 10).erase d, f x = f d + ∑ c ∈ range 10, if c = d then 0 else f c -/ simp [sum_ite,filter_ne']
lemma sle (d) {f g : ℕ → ℝ} (h : ∀ c<10, c≠d → f c≤ g c) : (∑ c∈range 10, if c=d then 0 else f c) ≤ ∑ c∈range 10, if c=d then 0 else g c :=
  sum_le_sum fun c m => by split_ifs with e; rfl; /-> e : ¬c = d  ⊢ f c ≤ g c -/ exact h c (mem_range.1 m) e
def In (x h : ℕ) (t : ℝ) := (x:ℝ)≤(t+16)*64000000 ∧ (t+16)*64000000≤ x+h
lemma In.bd {x h t} (H : In x h t) (c : ℕ) : (mn x h c:ℝ)≤((t+16)*64000000-c)^2 ∧ ((t+16)*64000000-c)^2≤ mx x h c := by
  obtain ⟨a,b⟩ := H
  --> a : ↑x ≤ (t + 16) * 64000000;  b : (t + 16) * 64000000 ≤ ↑x + ↑h
  generalize (t+16)*64000000=u at *
  --> u : ℝ;  a : ↑x ≤ u;  b : u ≤ ↑x + ↑h  ⊢ ↑(mn x h c) ≤ (u - ↑c) ^ 2 ∧ (u - ↑c) ^ 2 ≤ ↑(mx x h c)
  have e (a b : ℕ) : ((a-b:ℕ):ℝ)=max ((a:ℝ)-b) 0 := by
    rcases le_total a b with l|l <;> simp [l]
  rw [← sq_abs]; simp only [mn,mx,← sq]; push_cast; simp only [e]; push_cast
  --> ⊢ (max (↑x - ↑c) 0 + max (↑c - (↑x + ↑h)) 0) ^ 2 ≤ |u - ↑c| ^ 2 ∧ |u - ↑c| ^ 2 ≤ max (max (↑x + ↑h - ↑c) 0) (max (↑c - ↑x) 0) ^ 2
  constructor <;> apply pow_le_pow_left₀ (by positivity) <;> grind
lemma In.half {x h t} (H : In x h t) : In x ((h+1)/2) t ∨ In (x+(h+1)/2) ((h+1)/2) t := by
  have : (h:ℝ)≤2*((h+1)/2:ℕ) := by norm_cast; /-> ⊢ h ≤ 2 * ((h + 1) / 2) -/ omega
  unfold In at *; push_cast
  --> H : ↑x ≤ (t + 16) * 64000000 ∧ (t + 16) * 64000000 ≤ ↑x + ↑h
  --> ⊢ ↑x ≤ (t + 16) * 64000000 ∧ (t + 16) * 64000000 ≤ ↑x + ↑((h + 1) / 2) ∨ ↑x + ↑((h + 1) / 2) ≤ (t + 16) * 64000000 ∧ (t + 16) * 64000000 ≤ ↑x + ↑((h + 1) / 2) + ↑((h + 1) / 2)
  rcases le_total ((t+16)*64000000) (x+((h+1)/2:ℕ)) with l|l
  --> l : (t + 16) * 64000000 ≤ ↑x + ↑((h + 1) / 2)
  exacts [.inl ⟨H.1,l⟩,.inr ⟨l,by linarith [H.2]⟩]
section
variable (F : Facts)
include F
lemma pht {c} (h : c<10) (m : ℕ) (r) : ∀ k∈range 22, 0≤ wa c k*al c k^m*exp (-al c k*r) := fun k n => by obtain ⟨a,b⟩ := F.2.1 c h k (mem_range.1 n); /-> a : 0 ≤ wa c k;  b : 0 ≤ al c k  ⊢ 0 ≤ wa c k * al c k ^ m * rexp (-al c k * r) -/ positivity
lemma phn {c} (h : c<10) (m r) : 0≤ ph m c r := sum_nonneg (pht F h m r)
lemma pha {c} (h : c<10) (m) {r t} (l : r≤ t) : ph m c t≤ ph m c r := sum_le_sum fun k n => by
  --> ⊢ wa c k * al c k ^ m * rexp (-al c k * t) ≤ wa c k * al c k ^ m * rexp (-al c k * r)
  obtain ⟨a,b⟩ := F.2.1 c h k (mem_range.1 n); simp only [neg_mul]; /-> a : 0 ≤ wa c k;  b : 0 ≤ al c k  ⊢ wa c k * al c k ^ m * rexp (-(al c k * t)) ≤ wa c k * al c k ^ m * rexp (-(al c k * r)) -/ gcongr
lemma phl (r : ℕ → ℝ) : wa 0 21 ≤ ∑ c∈range 10, ph 0 c (r c) := by
  refine le_trans ?_ (single_le_sum (fun c m => phn F (mem_range.1 m) 0 (r c)) (a:=0) (by simp))
  --> ⊢ wa 0 21 ≤ ph 0 0 (r 0)
  refine le_trans ?_ (single_le_sum (pht F (c:=0) (by simp) 0 (r 0)) (a:=21) (by simp))
  --> ⊢ wa 0 21 ≤ wa 0 21 * al 0 21 ^ 0 * rexp (-al 0 21 * r 0)
  simp [F.2.2.2.2.1.2]
lemma sqp {c s k} (h : c<10) (hs : s<64) (m : k∈range 11) : 0<sv s+qt c k := add_pos (F.2.2.2.1 s hs) (F.2.2.1 c h k (mem_range.1 m))
lemma ULle {c s a b r} (h : c<10) (hs : s<64) (A : RR a≤ r) (B : r≤ RR b) : UL c s a b≤ UU c s r := by
  rw [UL,Up,Um,← sum_sub_distrib]; refine sum_le_sum fun k m => ?_
  --> k : ℕ;  m : k ∈ range 11
  --> ⊢ pk (qq c k) (sv s + qt c k) (RR (4 * ((b + 3) / 4))) - pk (-qq c k) (sv s + qt c k) (RR (4 * (a / 4))) ≤ qq c k * KK (sv s + qt c k) (r ^ 2)
  have p := sqp F h hs m
  --> p : 0 < sv s + qt c k
  have x := (KKanti _ (pow_le_pow_left₀ (RRn _) ((RRm (show 4*(a/4)≤ a by omega)).trans A) 2)).resolve_right p.not_ge
  --> x : KK (sv s + qt c k) (r ^ 2) ≤ KK (sv s + qt c k) (RR (4 * (a / 4)) ^ 2)
  have y := (KKanti _ (pow_le_pow_left₀ ((RRn _).trans A) (B.trans (RRm (show b≤4*((b+3)/4) by omega))) 2)).resolve_right p.not_ge
  --> y : KK (sv s + qt c k) (RR (4 * ((b + 3) / 4)) ^ 2) ≤ KK (sv s + qt c k) (r ^ 2)
  unfold pk; split_ifs with u v
  --> u : qq c k ≤ 0;  v : -qq c k ≤ 0  ⊢ 0 - 0 ≤ qq c k * KK (sv s + qt c k) (r ^ 2)
  · simp [show qq c k=0 by linarith]
  --> u : qq c k ≤ 0;  v : ¬-qq c k ≤ 0
  --> ⊢ 0 - -qq c k * KK (sv s + qt c k) (RR (4 * (a / 4)) ^ 2) ≤ qq c k * KK (sv s + qt c k) (r ^ 2)
  all_goals nlinarith
lemma slsok {d s L W p q r P} (h : d<10) (hs : s<64) (r0 : 0<r) (P0 : 0≤ P) (P1 : p≤ P) (P2 : P≤ q) (n) : ∀ a b, sls n d s L W p q a b=1 → RR a≤ r → r≤ RR b → 0≤ ph 1 d r/r-ph 2 d r/2+L+(UU d s r-ZZ d/r+W)*(ph 0 d r+P) := by
  induction n with
  --> ⊢ ∀ (a b : ℕ), sls 0 d s L W p q a b = 1 → …
  | zero => intro a b H; rw [sls] at H; /-> a b : ℕ;  H : (if 0 = 0 then 0 else if sl d s L W p q a b = 1 ∨ a + 1 < b ∧ sls (0 - 1) d s L W p q a ((a + b) / 2) = 1 ∧ sls (0 - 1) d s L W p q ((a + b) / 2) b = 1 then 1 else 0) = 1 -/ simp at H
  | succ n ih =>
    --> ih : ∀ (a b : ℕ), sls n d s L W p q a b = 1 → RR a ≤ r → r ≤ RR b → 0 ≤ ph 1 d r / r - ph 2 d r / 2 + L + (UU d s r - ↑(ZZ d) / r + W) * (ph 0 d r + P)
    --> ⊢ ∀ (a b : ℕ), sls (n + 1) d s L W p q a b = 1 → …
    intro a b H A B
    --> a b : ℕ;  H : sls (n + 1) d s L W p q a b = 1;  A : RR a ≤ r;  B : r ≤ RR b
    rw [sls,if_neg n.succ_ne_zero] at H
    --> H : (if sl d s L W p q a b = 1 ∨ a + 1 < b ∧ sls (n + 1 - 1) d s L W p q a ((a + b) / 2) = 1 ∧ sls (n + 1 - 1) d s L W p q ((a + b) / 2) b = 1 then 1 else 0) = 1
    rcases if1 H with G|⟨_,u,v⟩
    swap
    --> left✝ : a + 1 < b;  u : sls (n + 1 - 1) d s L W p q a ((a + b) / 2) = 1
    --> v : sls (n + 1 - 1) d s L W p q ((a + b) / 2) b = 1
    · rcases le_total r (RR ((a+b)/2)) with l|l
      --> l : r ≤ RR ((a + b) / 2)
      exacts [ih _ _ u A l,ih _ _ v l B]
    --> G : sl d s L W p q a b = 1
    clear H ih
    unfold sl at G; extract_lets w f N m at G
    --> w f N m : ℝ;  G : (if 0 ≤ N + m * RR b ∧ 0 ≤ N + m * RR a then 1 else 0) = 1
    obtain ⟨u,v⟩ := if1 G
    --> u : 0 ≤ N + m * RR b;  v : 0 ≤ N + m * RR a
    have z : 0≤ N+m*r := by rcases le_total 0 m with l|l <;> [linarith [mul_le_mul_of_nonneg_left A l]; linarith [mul_le_mul_of_nonpos_left B l]]
    have f1 : ph 0 d r+P≤ f := add_le_add (pha F h 0 A) P2
    have f0 : PT d b 0+p≤ ph 0 d r+P := add_le_add (pha F h 0 B) P1
    have n1 : N≤ ph 1 d r-ZZ d*(ph 0 d r+P) := sub_le_sub (pha F h 1 B) (by gcongr)
    have m1 : m≤ L-ph 2 d r/2+(UU d s r+W)*(ph 0 d r+P) := by
      refine add_le_add (by unfold PT; linarith [pha F h 2 A]) (le_trans (b:=w*(ph 0 d r+P)) ?_ (mul_le_mul_of_nonneg_right (add_le_add (ULle F h hs A B) le_rfl) (add_nonneg (phn F h _ _) P0)))
      --> ⊢ min (w * (PT d b 0 + p)) (w * f) ≤ w * (ph 0 d r + P)
      rcases le_total 0 w with l|l
      --> l : 0 ≤ w
      exacts [min_le_of_left_le (mul_le_mul_of_nonneg_left f0 l),min_le_of_right_le (mul_le_mul_of_nonpos_left f1 l)]
    refine (div_nonneg (z.trans (add_le_add n1 (mul_le_mul_of_nonneg_right m1 r0.le))) r0.le).trans_eq ?_
    --> ⊢ (ph 1 d r - ↑(ZZ d) * (ph 0 d r + P) + (L - ph 2 d r / 2 + (UU d s r + W) * (ph 0 d r + P)) * r) / r = …
    field_simp; /-> ⊢ (ph 1 d r - ↑(ZZ d) * (ph 0 d r + P)) * 2 + (L * 2 - ph 2 d r + (ph 0 d r + P) * 2 * (UU d s r + W)) * r = ph 1 d r * 2 - ph 2 d r * r + L * 2 * r + (ph 0 d r + P) * 2 * (UU d s r * r - ↑(ZZ d) + W * r) -/ ring
lemma leafok {x y z h} (H : leaf x y z h=1) (r : ℕ → ℝ) (r0 : ∀ c, 0<r c) (R : ∀ c, (dmin x y z h c:ℝ)≤(r c*64000000)^2 ∧ (r c*64000000)^2≤ dmax x y z h c+1) : Good r := by
  unfold leaf at H; extract_lets a b d s at H
  --> a b : ℕ → ℕ;  d s : ℕ
  obtain ⟨hd,hs,G,Z,S⟩ := if1 H
  --> hd : d < 10;  hs : s < 64
  --> G : ∀ c < 10, RN (a c) * RN (a c) ≤ dmin x y z h c ∧ dmax x y z h c + 1 ≤ RN (b c) * RN (b c)
  --> Z : (∑ c ∈ range 10, if c = d ∨ ZZ c = 0 ∨ 0 < RN (a c) then 0 else 1) = 0
  --> S : sls 20 d s (∑ c ∈ range 10, if c = d then 0 else PT c (b c) 1 / RR (b c) - PT c (a c) 2 / 2) ((∑ c ∈ range 10, if c = d then 0 else UL c s (a c) (b c) - if ZZ c = 0 then 0 else ↑(ZZ c) / RR (a c)) - SE s) (∑ c ∈ range 10, if c = d then 0 else PT c (b c) 0) (∑ c ∈ range 10, if c = d then 0 else PT c (a c) 0) (a d) (b d) = 1
  clear H; clear_value s d a b
  have A c (m : c<10) : RR (a c)≤ r c := by
    rw [RR,div_le_iff₀ (by norm_num)]
    --> ⊢ ↑(RN (a c)) ≤ r c * 64000000
    exact le_of_sq_le_sq (le_trans (by rw [sq]; exact_mod_cast (G c m).1) (R c).1) (by linarith [r0 c])
  have B c (m : c<10) : r c≤ RR (b c) := by
    rw [RR,le_div_iff₀ (by norm_num)]
    --> ⊢ r c * 64000000 ≤ ↑(RN (b c))
    exact le_of_sq_le_sq ((R c).2.trans (by rw [sq]; exact_mod_cast (G c m).2)) (by positivity)
  refine ⟨s,hs,(slsok F hd hs (r0 d) (P:=∑ c∈range 10, if c=d then 0 else ph 0 c (r c)) (le_trans (by simp) (sle d fun c m _ => phn F m 0 (r c))) (sle d fun c m _ => pha F m 0 (B c m)) (sle d fun c m _ => pha F m 0 (A c m)) _ _ _ S (A d hd) (B d hd)).trans ?_⟩
  rw [← splt hd fun c => ph 0 c (r c)]
  refine add_le_add ?_ (mul_le_mul_of_nonneg_right ?_ (F.2.2.2.2.1.1.le.trans (phl F r)))
  --> ⊢ (ph 1 d (r d) / r d - ph 2 d (r d) / 2 + ∑ c ∈ range 10, if c = d then 0 else PT c (b c) 1 / RR (b c) - PT c (a c) 2 / 2) ≤ ∑ c ∈ range 10, (ph 1 c (r c) / r c - ph 2 c (r c) / 2)
  · conv_rhs => rw [splt hd]
    --> ⊢ … ≤ ph 1 d (r d) / r d - ph 2 d (r d) / 2 + ∑ c ∈ range 10, if c = d then 0 else ph 1 c (r c) / r c - ph 2 c (r c) / 2
    exact add_le_add le_rfl (sle d fun c m _ => sub_le_sub (div_le_div₀ (phn F m _ _) (pha F m 1 (B c m)) (r0 c) (B c m)) (by unfold PT; /-> c : ℕ;  m : c < 10;  x✝ : c ≠ d  ⊢ ph 2 c (r c) / 2 ≤ ph 2 c (RR (a c)) / 2 -/ linarith [pha F m 2 (A c m)]))
  --> ⊢ UU d s (r d) - ↑(ZZ d) / r d + ((∑ c ∈ range 10, if c = d then 0 else UL c s (a c) (b c) - if ZZ c = 0 then 0 else ↑(ZZ c) / RR (a c)) - SE s) ≤ ∑ c ∈ range 10, (UU c s (r c) - ↑(ZZ c) / r c) - SE s
  · conv_rhs => rw [splt hd,add_sub_assoc]
    --> ⊢ … ≤ UU d s (r d) - ↑(ZZ d) / r d + ((∑ c ∈ range 10, if c = d then 0 else UU c s (r c) - ↑(ZZ c) / r c) - SE s)
    refine add_le_add le_rfl (sub_le_sub_right (sle d fun c m n => sub_le_sub (ULle F m hs (A c m) (B c m)) ?_) _)
    --> c : ℕ;  m : c < 10;  n : c ≠ d  ⊢ ↑(ZZ c) / r c ≤ if ZZ c = 0 then 0 else ↑(ZZ c) / RR (a c)
    split_ifs with e
    --> e : ZZ c = 0  ⊢ ↑(ZZ c) / r c ≤ 0
    · simp [e]
    --> e : ¬ZZ c = 0  ⊢ ↑(ZZ c) / r c ≤ ↑(ZZ c) / RR (a c)
    have z := sum_eq_zero_iff.1 Z c (mem_range.2 m)
    --> R : ∀ (c : ℕ), ↑(dmin x y z✝ h c) ≤ (r c * 64000000) ^ 2 ∧ (r c * 64000000) ^ 2 ≤ ↑(dmax x y z✝ h c) + 1
    --> G : ∀ c < 10, RN (a c) * RN (a c) ≤ dmin x y z✝ h c ∧ dmax x y z✝ h c + 1 ≤ RN (b c) * RN (b c)
    --> z : (if c = d ∨ ZZ c = 0 ∨ 0 < RN (a c) then 0 else 1) = 0
    have : 0<RN (a c) := by by_contra k; /-> k : ¬0 < RN (a c)  ⊢ False -/ simp [n,e,k] at z
    exact div_le_div_of_nonneg_left (by positivity) (by unfold RR; positivity) (A c m)
lemma treeok {δ} (d : 0<δ) (d1 : δ≤1/64000000^2) (v : Space) (n) : ∀ x y z h, tree n x y z h=1 → In x h (v 0) → In y h (v 1) → In z h (v 2) → Good fun c => ro δ (v-ce c) := by
  induction n with
  --> ⊢ ∀ (x y z h : ℕ), tree 0 x y z h = 1 → …
  | zero => intro x y z h H; rw [tree] at H; /-> x y z h : ℕ -/ simp at H
  | succ n ih =>
    --> ih : ∀ (x y z h : ℕ), tree n x y z h = 1 → In x h (v.ofLp 0) → In y h (v.ofLp 1) → In z h (v.ofLp 2) → Good fun c => ro δ (v - ce c)
    --> ⊢ ∀ (x y z h : ℕ), tree (n + 1) x y z h = 1 → …
    intro x y z h H X Y Z
    --> x y z h : ℕ;  H : tree (n + 1) x y z h = 1;  X : In x h (v.ofLp 0);  Y : In y h (v.ofLp 1)
    --> Z : In z h (v.ofLp 2)
    rw [tree,if_neg n.succ_ne_zero] at H
    rcases if1 H with G|G
    --> G : leaf x y z h = 1
    · refine leafok F G _ (fun _ => rop d _) fun c => ?_
      --> c : ℕ
      --> ⊢ ↑(dmin x y z h c) ≤ (ro δ (v - ce c) * 64000000) ^ 2 ∧ (ro δ (v - ce c) * 64000000) ^ 2 ≤ ↑(dmax x y z h c) + 1
      have a := X.bd (CN c 0); have b := Y.bd (CN c 1); have e := Z.bd (CN c 2)
      --> a : ↑(mn x h (CN c 0)) ≤ ((v.ofLp 0 + 16) * 64000000 - ↑(CN c 0)) ^ 2 ∧ ((v.ofLp 0 + 16) * 64000000 - ↑(CN c 0)) ^ 2 ≤ ↑(mx x h (CN c 0))
      --> b : ↑(mn y h (CN c 1)) ≤ ((v.ofLp 1 + 16) * 64000000 - ↑(CN c 1)) ^ 2 ∧ ((v.ofLp 1 + 16) * 64000000 - ↑(CN c 1)) ^ 2 ≤ ↑(mx y h (CN c 1))
      --> e : ↑(mn z h (CN c 2)) ≤ ((v.ofLp 2 + 16) * 64000000 - ↑(CN c 2)) ^ 2 ∧ ((v.ofLp 2 + 16) * 64000000 - ↑(CN c 2)) ^ 2 ≤ ↑(mx z h (CN c 2))
      rw [mul_pow,ros d,nsq]; simp [dmin,dmax,ce,vec,CR]
      constructor <;> linarith [a.1,a.2,b.1,b.2,e.1,e.2]
    · simp only [Nat.add_sub_cancel] at G
      rcases X.half with X|X <;> rcases Y.half with Y|Y <;> rcases Z.half with Z|Z <;> exact ih _ _ _ _ (by simp only [G]) X Y Z
lemma allgood {δ} (d : 0<δ) (d1 : δ≤1/64000000^2) (v : Space) : Good fun c => ro δ (v-ce c) := by
  obtain ⟨G,-,-,-,-,-,-,W,-,T,-⟩ := id F
  --> W : 0 ≤ FW ∧ ∑ c ∈ range 10, PT c 56000 2 / 2 ≤ FW * wa 0 21;  T : ∀ i < 262144, top i = 1
  by_cases h : ‖v‖<16
  --> h : ‖v‖ < 16
  · have I k : ∃ i<64, In (i*32000000) 32000000 (v k) := by
      obtain ⟨a,b⟩ := abs_lt.1 (show |v k|<16 from (PiLp.norm_apply_le v k).trans_lt h)
      --> a : -16 < v.ofLp k;  b : v.ofLp k < 16
      have p : 0≤2*(v k+16) := by linarith
      refine ⟨⌊2*(v k+16)⌋₊,(Nat.floor_lt p).2 (by push_cast; linarith),?_,?_⟩ <;> push_cast <;> linarith [Nat.floor_le p,Nat.lt_floor_add_one (2*(v k+16))]
    obtain ⟨a,_,A⟩ := I 0; obtain ⟨b,_,B⟩ := I 1; obtain ⟨c,_,C⟩ := I 2
    --> a : ℕ;  left✝² : a < 64;  A : In (a * 32000000) 32000000 (v.ofLp 0);  b : ℕ;  left✝¹ : b < 64
    --> B : In (b * 32000000) 32000000 (v.ofLp 1);  c : ℕ;  left✝ : c < 64
    --> C : In (c * 32000000) 32000000 (v.ofLp 2)
    have t := T (a+64*b+4096*c) (by omega)
    --> t : top (a + 64 * b + 4096 * c) = 1
    rw [top,show (a+64*b+4096*c)%64=a by omega,show (a+64*b+4096*c)/64%64=b by omega,show (a+64*b+4096*c)/4096=c by omega] at t
    --> t : tree 13 (a * 32000000) (b * 32000000) (c * 32000000) 32000000 = 1
    exact treeok F d d1 v _ _ _ _ _ t A B C
  --> h : ¬‖v‖ < 16
  have R : RR 56000=49/4 := by norm_num [RR,RN]
  have A c (m : c<10) : RR 56000≤ ro δ (v-ce c) := by
    have : ‖ce c‖≤15/4 := by
      refine le_of_sq_le_sq ?_ (by norm_num)
      --> ⊢ ‖ce c‖ ^ 2 ≤ (15 / 4) ^ 2
      rw [nsq]; change CR c 0^2+CR c 1^2+CR c 2^2≤_
      --> ⊢ CR c 0 ^ 2 + CR c 1 ^ 2 + CR c 2 ^ 2 ≤ (15 / 4) ^ 2
      interval_cases c <;> simp only [CR,G] <;> norm_num
    linarith [rol d (v-ce c),norm_sub_norm_le v (ce c)]
  have a : FW≤∑ c∈range 10, (UU c 63 (ro δ (v-ce c))-ZZ c/ro δ (v-ce c))-SE 63 := by
    refine sub_le_sub_right (sum_le_sum fun c m => ?_) _
    --> c : ℕ;  m : c ∈ range 10
    --> ⊢ -Um c 63 14000 - ↑(ZZ c) / RR 56000 ≤ UU c 63 (ro δ (v - ce c)) - ↑(ZZ c) / ro δ (v - ce c)
    rw [mem_range] at m
    --> m : c < 10
    refine sub_le_sub ?_ (div_le_div_of_nonneg_left (by positivity) (by linarith) (A c m))
    --> ⊢ -Um c 63 14000 ≤ UU c 63 (ro δ (v - ce c))
    rw [Um,← sum_neg_distrib]; refine sum_le_sum fun k n => ?_
    --> k : ℕ;  n : k ∈ range 11
    --> ⊢ -pk (-qq c k) (sv 63 + qt c k) (RR (4 * 14000)) ≤ qq c k * KK (sv 63 + qt c k) (ro δ (v - ce c) ^ 2)
    have p := sqp F m (s:=63) (by simp) n
    --> p : 0 < sv 63 + qt c k
    have x := (KKanti _ (pow_le_pow_left₀ (RRn _) (A c m) 2)).resolve_right p.not_ge
    --> x : KK (sv 63 + qt c k) (ro δ (v - ce c) ^ 2) ≤ KK (sv 63 + qt c k) (RR 56000 ^ 2)
    have y := KKpos p (ro δ (v-ce c)^2)
    --> y : 0 < KK (sv 63 + qt c k) (ro δ (v - ce c) ^ 2)
    simp only [pk,Nat.reduceMul]; /-> ⊢ (-if -qq c k ≤ 0 then 0 else -qq c k * KK (sv 63 + qt c k) (RR 56000 ^ 2)) ≤ … -/ split_ifs with u <;> nlinarith only [x,y,u]
  have b := mul_le_mul a (phl F fun c => ro δ (v-ce c)) F.2.2.2.2.1.1.le (W.1.trans a)
  --> b : FW * wa 0 21 ≤ (∑ c ∈ range 10, (UU c 63 (ro δ (v - ce c)) - ↑(ZZ c) / ro δ (v - ce c)) - SE 63) * ∑ c ∈ range 10, ph 0 c (ro δ (v - ce c))
  have e : -∑ c∈range 10, PT c 56000 2/2 ≤ ∑ c∈range 10, (ph 1 c (ro δ (v-ce c))/ro δ (v-ce c)-ph 2 c (ro δ (v-ce c))/2) := by
    rw [← sum_neg_distrib]; refine sum_le_sum fun c m => ?_
    --> c : ℕ;  m : c ∈ range 10
    --> ⊢ -(PT c 56000 2 / 2) ≤ ph 1 c (ro δ (v - ce c)) / ro δ (v - ce c) - ph 2 c (ro δ (v - ce c)) / 2
    rw [mem_range] at m; unfold PT
    --> m : c < 10
    --> ⊢ -(ph 2 c (RR 56000) / 2) ≤ ph 1 c (ro δ (v - ce c)) / ro δ (v - ce c) - ph 2 c (ro δ (v - ce c)) / 2
    linarith [pha F m 2 (A c m),div_nonneg (phn F m 1 (ro δ (v-ce c))) (rop d (v-ce c)).le]
  exact ⟨63,by simp,by linarith [W.2]⟩
end
def e0 (δ a : ℝ) (y) := exp (-a*ro δ y)
def e1 (δ a : ℝ) (k) (y : Space) := -a*(y k/ro δ y)*e0 δ a y
def e2 (δ a : ℝ) (k) (y : Space) := (y k^2/ro δ y^2*(a^2+a/ro δ y)-a/ro δ y)*e0 δ a y
def sm (f : ℝ → Space → ℝ) (y : Space) := ∑ c∈range 10, ∑ j∈range 22, wa c j*f (al c j) (y-ce c)
lemma smc {f} (h : ∀ a, Continuous (f a)) (i) : Continuous fun x : XX => sm f (x i) := by unfold sm; /-> ⊢ Continuous fun x => ∑ c ∈ range 10, ∑ j ∈ range 22, wa c j * f (al c j) (x i - ce c) -/ fun_prop
lemma smd {f g : ℝ → Space → ℝ} {k} (h : ∀ a y c, HasDerivAt (fun t:ℝ => f a (y+t • ek k-c)) (g a (y-c)) 0) (i) (x : XX) : HasDerivAt (fun t:ℝ => sm f ((x+t • (Pi.single i (ek k) : XX)) i)) (sm g (x i)) 0 := by
  simp only [Pi.add_apply,Pi.smul_apply,Pi.single_eq_same]
  --> ⊢ HasDerivAt (fun t => sm f (x i + t • ek k)) (sm g (x i)) 0
  exact HasDerivAt.fun_sum fun _ _ => HasDerivAt.fun_sum fun _ _ => (h _ _ _).const_mul _
section
variable {δ : ℝ} (d : 0<δ)
include d
lemma rod (y c : Space) (k) : HasDerivAt (fun t:ℝ => ro δ (y+t • ek k-c)) ((y-c) k/ro δ (y-c)) 0 := (((dnsq y c k).add_const δ).sqrt (by positivity)).congr_deriv (by simp only [zero_smul,add_zero,ro]; /-> ⊢ 2 * (y - c).ofLp k / (2 * √(‖y - c‖ ^ 2 + δ)) = (y - c).ofLp k / √(‖y - c‖ ^ 2 + δ) -/ ring)
lemma e0d (k a y c) : HasDerivAt (fun t:ℝ => e0 δ a (y+t • ek k-c)) (e1 δ a k (y-c)) 0 := ((rod d y c k).const_mul (-a)).exp.congr_deriv (by simp only [zero_smul,add_zero,e1,e0]; /-> ⊢ rexp (-a * ro δ (y - c)) * (-a * ((y - c).ofLp k / ro δ (y - c))) = -a * ((y - c).ofLp k / ro δ (y - c)) * rexp (-a * ro δ (y - c)) -/ ring)
lemma e1d (k a y c) : HasDerivAt (fun t:ℝ => e1 δ a k (y+t • ek k-c)) (e2 δ a k (y-c)) 0 := by
  have h : HasDerivAt (fun t:ℝ => (y+t • ek k-c) k) 1 0 := by simpa using (hasDerivAt_id' (0:ℝ)).const_add (y k)
  refine (((h.fun_div (rod d y c k) (rop d _).ne').const_mul (-a)).fun_mul (e0d d k a y c)).congr_deriv ?_
  --> ⊢ -a * ((1 * ro δ (y + 0 • ek k - c) - (y + 0 • ek k - c).ofLp k * ((y - c).ofLp k / ro δ (y - c))) / ro δ (y + 0 • ek k - c) ^ 2) * e0 δ a (y + 0 • ek k - c) + -a * ((y + 0 • ek k - c).ofLp k / ro δ (y + 0 • ek k - c)) * e1 δ a k (y - c) = e2 δ a k (y - c)
  have := rop d (y-c)
  --> this : 0 < ro δ (y - c)
  simp only [zero_smul,add_zero,e1,e2]; field_simp; /-> ⊢ a * e0 δ a (y - c) * (-(ro δ (y - c) ^ 2 - (y - c).ofLp k ^ 2) + a * ro δ (y - c) * (y - c).ofLp k ^ 2) = a * e0 δ a (y - c) * ((y - c).ofLp k ^ 2 * (a * ro δ (y - c) + 1) - ro δ (y - c) ^ 2) -/ ring
lemma lap (F : Facts) (y) : ∑ k, sm (e2 δ · k) y ≤ -2*∑ c∈range 10, (ph 1 c (ro δ (y-ce c))/ro δ (y-ce c)-ph 2 c (ro δ (y-ce c))/2) := by
  simp only [sm,ph,sum_div,← sum_sub_distrib,mul_sum,Fin.sum_univ_three,← sum_add_distrib]
  --> ⊢ ∑ x ∈ range 10, ∑ x_1 ∈ range 22, (wa x x_1 * e2 δ (al x x_1) 0 (y - ce x) + wa x x_1 * e2 δ (al x x_1) 1 (y - ce x) + wa x x_1 * e2 δ (al x x_1) 2 (y - ce x)) ≤ ∑ x ∈ range 10, ∑ i ∈ range 22, -2 * (wa x i * al x i ^ 1 * rexp (-al x i * ro δ (y - ce x)) / ro δ (y - ce x) - wa x i * al x i ^ 2 * rexp (-al x i * ro δ (y - ce x)) / 2)
  refine sum_le_sum fun c m => sum_le_sum fun j n => ?_
  --> c : ℕ;  m : c ∈ range 10;  j : ℕ;  n : j ∈ range 22
  --> ⊢ wa c j * e2 δ (al c j) 0 (y - ce c) + wa c j * e2 δ (al c j) 1 (y - ce c) + wa c j * e2 δ (al c j) 2 (y - ce c) ≤ -2 * (wa c j * al c j ^ 1 * rexp (-al c j * ro δ (y - ce c)) / ro δ (y - ce c) - wa c j * al c j ^ 2 * rexp (-al c j * ro δ (y - ce c)) / 2)
  obtain ⟨a,b⟩ := F.2.1 c (mem_range.1 m) j (mem_range.1 n)
  --> a : 0 ≤ wa c j;  b : 0 ≤ al c j
  generalize y-ce c=v
  --> v : Space
  --> ⊢ wa c j * e2 δ (al c j) 0 v + wa c j * e2 δ (al c j) 1 v + wa c j * e2 δ (al c j) 2 v ≤ -2 * (wa c j * al c j ^ 1 * rexp (-al c j * ro δ v) / ro δ v - wa c j * al c j ^ 2 * rexp (-al c j * ro δ v) / 2)
  have p := rop d v
  --> p : 0 < ro δ v
  have q : ‖v‖^2/ro δ v^2≤1 := by rw [div_le_one (by positivity),ros d]; /-> ⊢ ‖v‖ ^ 2 ≤ ‖v‖ ^ 2 + δ -/ linarith
  have := mul_le_mul_of_nonneg_left q (show 0≤ wa c j*(al c j^2+al c j/ro δ v)*exp (-al c j*ro δ v) by positivity)
  --> this : wa c j * (al c j ^ 2 + al c j / ro δ v) * rexp (-al c j * ro δ v) * (‖v‖ ^ 2 / ro δ v ^ 2) ≤ wa c j * (al c j ^ 2 + al c j / ro δ v) * rexp (-al c j * ro δ v) * 1
  rw [nsq] at this; simp only [e2,e0]; linear_combination this
end
lemma KKlip {s} (h : 0<s) {r δ : ℝ} (r0 : 0≤ r) (d : 0≤δ) : |KK s (r+δ)-KK s r| ≤ KK s 0-KK s δ := by
  rw [abs_sub_comm,abs_of_nonneg (sub_nonneg.2 ((KKanti s (by linarith)).resolve_right h.not_ge))]
  --> ⊢ KK s r - KK s (r + δ) ≤ KK s 0 - KK s δ
  simp only [KK,← mul_sub,boys,mul_zero,pow_zero,one_mul]
  --> ⊢ 2 / √π / √s * ((∫ (t : ℝ) in 0..1, rexp (-(r / s) * t ^ 2)) - ∫ (t : ℝ) in 0..1, rexp (-((r + δ) / s) * t ^ 2)) ≤ 2 / √π / √s * ((∫ (t : ℝ) in 0..1, rexp (-(0 / s) * t ^ 2)) - ∫ (t : ℝ) in 0..1, rexp (-(δ / s) * t ^ 2))
  have I (a : ℝ) : IntervalIntegrable (fun t => exp (-(a/s)*t^2)) volume 0 1 := Continuous.intervalIntegrable (by fun_prop) _ _
  rw [← intervalIntegral.integral_sub (I _) (I _),← intervalIntegral.integral_sub (I _) (I _)]
  --> ⊢ 2 / √π / √s * ∫ (x : ℝ) in 0..1, rexp (-(r / s) * x ^ 2) - rexp (-((r + δ) / s) * x ^ 2) ≤ 2 / √π / √s * ∫ (x : ℝ) in 0..1, rexp (-(0 / s) * x ^ 2) - rexp (-(δ / s) * x ^ 2)
  refine mul_le_mul_of_nonneg_left (intervalIntegral.integral_mono zero_le_one ((I _).sub (I _)) ((I _).sub (I _)) fun t => ?_) (by positivity)
  --> t : ℝ
  --> ⊢ rexp (-(r / s) * t ^ 2) - rexp (-((r + δ) / s) * t ^ 2) ≤ rexp (-(0 / s) * t ^ 2) - rexp (-(δ / s) * t ^ 2)
  have l {a : ℝ} (p : 0≤ a) : exp (-(a/s)*t^2)≤1 := by rw [exp_le_one_iff,neg_mul,neg_nonpos]; /-> ⊢ 0 ≤ a / s * t ^ 2 -/ positivity
  simp only [add_div,neg_add,add_mul,exp_add,zero_div,neg_zero,zero_mul,exp_zero]; /-> ⊢ rexp (-(r / s) * t ^ 2) - rexp (-(r / s) * t ^ 2) * rexp (-(δ / s) * t ^ 2) ≤ 1 - rexp (-(δ / s) * t ^ 2) -/ nlinarith [l r0,l d]
def err (δ : ℝ) := ∑ s∈range 64, |∑ c∈range 10, ∑ k∈range 11, abs (qq c k)*(KK (sv s+qt c k) 0-KK (sv s+qt c k) δ)|
lemma errc : Continuous err := by
  have hk (s : ℝ) : Continuous (KK s) := continuous_const.mul (intervalIntegral.continuous_parametric_intervalIntegral_of_continuous' (by unfold Function.uncurry; fun_prop) _ _)
  unfold err; /-> ⊢ Continuous fun δ => ∑ s ∈ range 64, |∑ c ∈ range 10, ∑ k ∈ range 11, |qq c k| * (KK (sv s + qt c k) 0 - KK (sv s + qt c k) δ)| -/ fun_prop
lemma sm0 (δ y) : sm (e0 δ) y = ∑ c∈range 10, ph 0 c (ro δ (y-ce c)) := by simp [sm,e0,ph]
lemma smp (F : Facts) (δ y) : 0<sm (e0 δ) y := sm0 δ y ▸ F.2.2.2.2.1.1.trans_le (phl F _)
lemma point (F : Facts) {δ} (d : 0<δ) (d1 : δ≤1/64000000^2) (x : XX) (hx : ∀ i j, i≠j → x i≠x j) :
    (∑ i, ∑ k, sm (e2 δ · k) (x i)/sm (e0 δ) (x i))/2+(LB-16*err δ)+∑ i, ∑ c∈range 10, ZZ c/ro δ (x i-ce c) ≤ Vee x+NR := by
  have A y : ∃ s<64, (∑ k, sm (e2 δ · k) y/sm (e0 δ) y)/2+(ee-err δ)+∑ c∈range 10, ZZ c/ro δ (y-ce c) ≤ ∑ c∈range 10, ∑ k∈range 11, qq c k*Kk (sv s+qt c k) (y-ce c)-Kk (sv s+sv s) 0/2 := by
    obtain ⟨s,hs,G⟩ := allgood F d d1 y
    --> s : ℕ;  hs : s < 64
    --> G : 0 ≤ ∑ c ∈ range 10, (ph 1 c ((fun c => ro δ (y - ce c)) c) / (fun c => ro δ (y - ce c)) c - ph 2 c ((fun c => ro δ (y - ce c)) c) / 2) + (∑ c ∈ range 10, (UU c s ((fun c => ro δ (y - ce c)) c) - ↑(ZZ c) / (fun c => ro δ (y - ce c)) c) - SE s) * ∑ c ∈ range 10, ph 0 c ((fun c => ro δ (y - ce c)) c)
    refine ⟨s,hs,?_⟩
    --> ⊢ (∑ k, sm (fun x => e2 δ x k) y / sm (e0 δ) y) / 2 + (ee - err δ) + ∑ c ∈ range 10, ↑(ZZ c) / ro δ (y - ce c) ≤ ∑ c ∈ range 10, ∑ k ∈ range 11, qq c k * Kk (sv s + qt c k) (y - ce c) - Kk (sv s + sv s) 0 / 2
    simp only [← sm0] at G
    --> G : 0 ≤ ∑ x ∈ range 10, (ph 1 x (ro δ (y - ce x)) / ro δ (y - ce x) - ph 2 x (ro δ (y - ce x)) / 2) + (∑ x ∈ range 10, (UU x s (ro δ (y - ce x)) - ↑(ZZ x) / ro δ (y - ce x)) - SE s) * sm (e0 δ) y
    have a : ∑ k, sm (e2 δ · k) y/sm (e0 δ) y ≤ 2*(∑ c∈range 10, (UU c s (ro δ (y-ce c))-ZZ c/ro δ (y-ce c))-SE s) := by
      rw [← sum_div,div_le_iff₀ (smp F δ y)]; /-> ⊢ ∑ i, sm (fun x => e2 δ x i) y ≤ … * sm (e0 δ) y -/ linarith [lap d F y]
    have b : ∑ c∈range 10, UU c s (ro δ (y-ce c))-∑ c∈range 10, ∑ k∈range 11, qq c k*Kk (sv s+qt c k) (y-ce c) ≤ err δ := by
      unfold err
      --> ⊢ … ≤ ∑ s ∈ range 64, |∑ c ∈ range 10, ∑ k ∈ range 11, |qq c k| * (KK (sv s + qt c k) 0 - KK (sv s + qt c k) δ)|
      refine le_trans ?_ (single_le_sum (by intros; exact abs_nonneg _) (mem_range.2 hs))
      --> ⊢ ∑ c ∈ range 10, UU c s (ro δ (y - ce c)) - ∑ c ∈ range 10, ∑ k ∈ range 11, qq c k * Kk (sv s + qt c k) (y - ce c) ≤ |∑ c ∈ range 10, ∑ k ∈ range 11, |qq c k| * (KK (sv s + qt c k) 0 - KK (sv s + qt c k) δ)|
      refine le_trans ?_ (le_abs_self _)
      --> ⊢ ∑ c ∈ range 10, UU c s (ro δ (y - ce c)) - ∑ c ∈ range 10, ∑ k ∈ range 11, qq c k * Kk (sv s + qt c k) (y - ce c) ≤ ∑ c ∈ range 10, ∑ k ∈ range 11, |qq c k| * (KK (sv s + qt c k) 0 - KK (sv s + qt c k) δ)
      simp only [UU,← sum_sub_distrib]
      --> ⊢ ∑ x ∈ range 10, ∑ x_1 ∈ range 11, (qq x x_1 * KK (sv s + qt x x_1) (ro δ (y - ce x) ^ 2) - qq x x_1 * Kk (sv s + qt x x_1) (y - ce x)) ≤ …
      refine sum_le_sum fun c m => sum_le_sum fun k n => ?_
      --> c : ℕ;  m : c ∈ range 10;  k : ℕ;  n : k ∈ range 11
      --> ⊢ qq c k * KK (sv s + qt c k) (ro δ (y - ce c) ^ 2) - qq c k * Kk (sv s + qt c k) (y - ce c) ≤ …
      have p := sqp F (mem_range.1 m) hs n
      --> p : 0 < sv s + qt c k
      rw [KE p,ros d,← mul_sub]; refine (le_abs_self _).trans ?_
      --> ⊢ |qq c k * (KK (sv s + qt c k) (‖y - ce c‖ ^ 2 + δ) - KK (sv s + qt c k) (‖y - ce c‖ ^ 2))| ≤ …
      rw [abs_mul]; /-> ⊢ |qq c k| * |… - KK (sv s + qt c k) (‖y - ce c‖ ^ 2)| ≤ … -/ exact mul_le_mul_of_nonneg_left (KKlip p (sq_nonneg _) d.le) (abs_nonneg _)
    have p := F.2.2.2.1 s hs
    --> p : 0 < sv s
    rw [sum_sub_distrib,SE] at a
    --> a : … ≤ 2 * (∑ x ∈ range 10, UU x s (ro δ (y - ce x)) - ∑ x ∈ range 10, ↑(ZZ x) / ro δ (y - ce x) - (KK (sv s + sv s) 0 / 2 + ee))
    rw [KE (add_pos p p),norm_zero,zero_pow two_ne_zero]; /-> ⊢ … ≤ … - KK (sv s + sv s) 0 / 2 -/ linarith
  choose s hs A using A
  --> s : Space → ℕ;  hs : ∀ (y : Space), s y < 64
  --> A : ∀ (y : Space), … ≤ ∑ c ∈ range 10, ∑ k ∈ range 11, qq c k * Kk (sv (s y) + qt c k) (y - ce c) - Kk (sv (s y) + sv (s y)) 0 / 2
  have q (p : ℕ×ℕ) (m : p∈range 10 ×ˢ range 11) : 0<qt p.1 p.2 := by simp only [mem_product,mem_range] at m; /-> m : p.1 < 10 ∧ p.2 < 11 -/ exact F.2.2.1 _ m.1 _ m.2
  have O := onsager _ (fun p => qq p.1 p.2) _ (fun p => ce p.1) q x hx (fun i => sv (s (x i))) fun i => F.2.2.2.1 _ (hs _)
  --> O : ∑ i, (∑ a ∈ range 10 ×ˢ range 11, qq a.1 a.2 * Kk (sv (s (x i)) + qt a.1 a.2) (x i - ce a.1) - Kk (sv (s (x i)) + sv (s (x i))) 0 / 2) - (∑ i ∈ range 10 ×ˢ range 11, ∑ j ∈ range 10 ×ˢ range 11, qq i.1 i.2 * qq j.1 j.2 * Kk (qt i.1 i.2 + qt j.1 j.2) (ce i.1 - ce j.1)) / 2 ≤ ∑ i, ∑ j < i, 1 / ‖x i - x j‖
  have e : ∑ i∈range 10 ×ˢ range 11, ∑ j∈range 10 ×ˢ range 11, qq i.1 i.2*qq j.1 j.2*Kk (qt i.1 i.2+qt j.1 j.2) (ce i.1-ce j.1) = DD := by
    refine (sum_congr rfl fun i m => sum_congr rfl fun j n => congrArg _ (KE (add_pos (q i m) (q j n)) _)).trans ?_
    --> ⊢ ∑ i ∈ range 10 ×ˢ range 11, ∑ j ∈ range 10 ×ˢ range 11, qq i.1 i.2 * qq j.1 j.2 * KK (qt i.1 i.2 + qt j.1 j.2) (‖ce i.1 - ce j.1‖ ^ 2) = DD
    simp only [sum_product,DD,ce,vsq,CD]
  rw [e] at O; simp only [sum_product] at O
  --> O : ∑ x_1, (∑ x_2 ∈ range 10, ∑ x_3 ∈ range 11, qq x_2 x_3 * Kk (sv (s (x x_1)) + qt x_2 x_3) (x x_1 - ce x_2) - Kk (sv (s (x x_1)) + sv (s (x x_1))) 0 / 2) - DD / 2 ≤ ∑ i, ∑ j < i, 1 / ‖x i - x j‖
  have B := sum_le_sum (s:=univ) fun i _ => A (x i)
  --> B : ∑ i, ((∑ k, sm (fun x => e2 δ x k) (x i) / sm (e0 δ) (x i)) / 2 + (ee - err δ) + ∑ c ∈ range 10, ↑(ZZ c) / ro δ (x i - ce c)) ≤ ∑ i, (∑ c ∈ range 10, ∑ k ∈ range 11, qq c k * Kk (sv (s (x i)) + qt c k) (x i - ce c) - Kk (sv (s (x i)) + sv (s (x i))) 0 / 2)
  simp only [sum_add_distrib,← sum_div,sum_const,card_univ,Fintype.card_fin,nsmul_eq_mul,LB,Vee,Nat.cast_ofNat] at B ⊢
  --> B : (∑ i, (∑ i_1, sm (fun x => e2 δ x i_1) (x i)) / sm (e0 δ) (x i)) / 2 + 16 * (ee - err δ) + ∑ x_1, ∑ c ∈ range 10, ↑(ZZ c) / ro δ (x x_1 - ce c) ≤ …
  --> ⊢ (∑ x_1, (∑ i, sm (fun x => e2 δ x i) (x x_1)) / sm (e0 δ) (x x_1)) / 2 + (16 * ee - DD / 2 + NR - 16 * err δ) + … ≤ ∑ i, ∑ j < i, 1 / ‖x i - x j‖ + NR
  linarith
lemma lower (F : Facts) (f) (S : particles.IsState f) : LB≤ particles.energy f := by
  obtain ⟨d,c,-,n⟩ := S
  --> d : ContDiff ℝ (↑⊤) f;  c : HasCompactSupport f;  n : ∫ (x : Fin 16 → Space), f x ^ 2 = 1
  have N : HI (fun x => f x^2) 1 := .of n one_ne_zero
  have ae : ∀ᵐ x : XX, ∀ i j, i≠j → x i≠x j := by
    simp only [ae_all_iff]; intro i j h
    --> i j : Fin 16;  h : i ≠ j  ⊢ ∀ᵐ (a : XX), a i ≠ a j
    have := Measure.addHaar_submodule (volume : Measure XX) (LinearMap.eqLocus (LinearMap.proj i : XX →ₗ[ℝ] Space) (LinearMap.proj j)) (fun e => by
      --> e : (LinearMap.proj i).eqLocus (LinearMap.proj j) = ⊤  ⊢ False
      have := Submodule.eq_top_iff'.1 e (Pi.single i (ek 0))
      --> this : Pi.single i (ek 0) ∈ (LinearMap.proj i).eqLocus (LinearMap.proj j)
      simp [h.symm] at this)
    --> this : volume ↑((LinearMap.proj i).eqLocus (LinearMap.proj j)) = 0
    exact measure_eq_zero_iff_ae_notMem.1 this
  have A δ (p : 0<δ) (l : δ≤1/64000000^2) : LB-16*err δ+(∫ x, f x^2*∑ i, ∑ c∈range 10, ZZ c/ro δ (x i-ce c)) ≤ (∫ x, kin f x)+(∫ x, f x^2*Vee x)+NR := by
    have rc : Continuous (ro δ) := by unfold ro; /-> ⊢ Continuous fun y => √(‖y‖ ^ 2 + δ) -/ fun_prop
    have r0 y := (rop p y).ne'
    --> r0 : ∀ (y : Space), ro δ y ≠ 0
    have c0 := smc (f:=e0 δ) fun a => by unfold e0; /-> a : ℝ  ⊢ Continuous fun y => rexp (-a * ro δ y) -/ fun_prop
    --> c0 : ∀ (i : Fin 16), Continuous fun x => sm (e0 δ) (x i)
    have c1 k := smc (f:=(e1 δ · k)) fun a => by unfold e1 e0; /-> k : Fin 3;  a : ℝ  ⊢ Continuous fun y => -a * (y.ofLp k / ro δ y) * rexp (-a * ro δ y) -/ fun_prop (disch:=simp [r0])
    --> c1 : ∀ (k : Fin 3) (i : Fin 16), Continuous fun x => sm (fun x => e1 δ x k) (x i)
    have c2 k := smc (f:=(e2 δ · k)) fun a => by unfold e2 e0; /-> k : Fin 3;  a : ℝ  ⊢ Continuous fun y => (y.ofLp k ^ 2 / ro δ y ^ 2 * (a ^ 2 + a / ro δ y) - a / ro δ y) * rexp (-a * ro δ y) -/ fun_prop (disch:=simp [r0])
    --> c2 : ∀ (k : Fin 3) (i : Fin 16), Continuous fun x => sm (fun x => e2 δ x k) (x i)
    have z i (x : XX) := (smp F δ (x i)).ne'
    --> z : ∀ (i : Fin 16) (x : XX), sm (e0 δ) (x i) ≠ 0
    have b i k : ∃ v, 0≤ v ∧ HI (fun x => fderiv ℝ f x (Pi.single i (ek k))^2+f x^2*(sm (e2 δ · k) (x i)/sm (e0 δ) (x i))) v :=
      ⟨_,barta d c _ (z i) (c0 i) (c1 k i) (c2 k i) (smd (e0d p k) i) (smd (e1d p k) i),(ider d c _).add (icont d c ((c2 k i).div (c0 i) (z i))),rfl⟩
    choose v v0 b using b
    --> v : Fin 16 → Fin 3 → ℝ;  v0 : ∀ (i : Fin 16) (k : Fin 3), 0 ≤ v i k
    --> b : ∀ (i : Fin 16) (k : Fin 3), HI … (v i k)
    have I := icont d c (h:=fun x => ∑ i, ∑ c∈range 10, ZZ c/ro δ (x i-ce c)) (by fun_prop (disch:=simp [r0]))
    --> I : Integrable (fun x => f x ^ 2 * ∑ i, ∑ c ∈ range 10, ↑(ZZ c) / ro δ (x i - ce c)) volume
    have L := (((HI.sum univ fun i _ => HI.sum univ fun k _ => b i k).div 2).add (N.mul (LB-16*err δ))).add (.rf I)
    --> L : HI (fun x => (∑ i, ∑ i_1, ((fderiv ℝ f x) (Pi.single i (ek i_1)) ^ 2 + f x ^ 2 * (sm (fun x => e2 δ x i_1) (x i) / sm (e0 δ) (x i)))) / 2 + (LB - 16 * err δ) * f x ^ 2 + f x ^ 2 * ∑ i, ∑ c ∈ range 10, ↑(ZZ c) / ro δ (x i - ce c)) ((∑ i, ∑ i_1, v i i_1) / 2 + (LB - 16 * err δ) * 1 + ∫ (x : Fin 16 → Space), f x ^ 2 * ∑ i, ∑ c ∈ range 10, ↑(ZZ c) / ro δ (x i - ce c))
    have R := ((HI.rf (ikin d c)).add (.rf (iee d c))).add (N.mul NR)
    --> R : HI (fun x => kin f x + f x ^ 2 * Vee x + NR * f x ^ 2) (((∫ (x : XX), kin f x) + ∫ (x : XX), f x ^ 2 * Vee x) + NR * 1)
    have := integral_mono_ae L.1 R.1 (ae.mono fun x h => by
      --> x : XX;  h : ∀ (i j : Fin 16), i ≠ j → x i ≠ x j
      --> ⊢ (fun x => (∑ i, ∑ i_1, ((fderiv ℝ f x) (Pi.single i (ek i_1)) ^ 2 + f x ^ 2 * (sm (fun x => e2 δ x i_1) (x i) / sm (e0 δ) (x i)))) / 2 + (LB - 16 * err δ) * f x ^ 2 + …) x ≤ (fun x => kin f x + f x ^ 2 * Vee x + NR * f x ^ 2) x
      have := mul_le_mul_of_nonneg_left (point F p l x h) (sq_nonneg (f x))
      --> this : f x ^ 2 * ((∑ i, ∑ k, sm (fun x => e2 δ x k) (x i) / sm (e0 δ) (x i)) / 2 + (LB - 16 * err δ) + ∑ i, ∑ c ∈ range 10, ↑(ZZ c) / ro δ (x i - ce c)) ≤ f x ^ 2 * (Vee x + NR)
      simp only [kin,sum_add_distrib,← mul_sum,← sum_div] at this ⊢; /-> this : f x ^ 2 * ((∑ x_1, (∑ i, sm (fun x => e2 δ x i) (x x_1)) / sm (e0 δ) (x x_1)) / 2 + (LB - 16 * err δ) + …) ≤ f x ^ 2 * (Vee x + NR)  ⊢ (∑ x_1, ∑ x_2, (fderiv ℝ f x) (Pi.single x_1 (ek x_2)) ^ 2 + f x ^ 2 * ∑ i, (∑ i_1, sm (fun x => e2 δ x i_1) (x i)) / sm (e0 δ) (x i)) / 2 + (LB - 16 * err δ) * f x ^ 2 + … ≤ (∑ i, ∑ i_1, (fderiv ℝ f x) (Pi.single i (ek i_1)) ^ 2) / 2 + f x ^ 2 * Vee x + NR * f x ^ 2 -/ linarith)
    --> this : ∫ (x : Fin 16 → Space), (∑ i, ∑ i_1, ((fderiv ℝ f x) (Pi.single i (ek i_1)) ^ 2 + f x ^ 2 * (sm (fun x => e2 δ x i_1) (x i) / sm (e0 δ) (x i)))) / 2 + (LB - 16 * err δ) * f x ^ 2 + f x ^ 2 * ∑ i, ∑ c ∈ range 10, ↑(ZZ c) / ro δ (x i - ce c) ≤ ∫ (x : Fin 16 → Space), kin f x + f x ^ 2 * Vee x + NR * f x ^ 2
    rw [L.2,R.2] at this
    --> this : (∑ i, ∑ i_1, v i i_1) / 2 + (LB - 16 * err δ) * 1 + ∫ (x : Fin 16 → Space), … ≤ ((∫ (x : XX), kin f x) + ∫ (x : XX), f x ^ 2 * Vee x) + NR * 1
    linarith [sum_nonneg (s:=univ) fun i _ => sum_nonneg (s:=univ) fun k _ => v0 i k]
  have ev : ∀ᶠ δ : ℝ in 𝓝[>] 0, 0<δ ∧ δ≤1/64000000^2 := Ioc_mem_nhdsGT (by norm_num)
  have an : ∀ᵐ x : XX, ∀ i c, 0<‖x i-ce c‖ := by
    simp only [ae_all_iff,norm_pos_iff,sub_ne_zero]; /-> ⊢ ∀ (i : Fin 16) (i_1 : ℕ), ∀ᵐ (a : XX), a i ≠ ce i_1 -/ exact fun i c => Measure.ae_eval_ne (fun _ : Fin 16 => (volume : Measure Space)) i (ce c)
  have L : Tendsto (fun δ => ∫ x, f x^2*∑ i, ∑ c∈range 10, ZZ c/ro δ (x i-ce c)) (𝓝[>] 0) (𝓝 (∫ x, f x^2*∑ i, ∑ c∈range 10, ZZ c*(1/‖x i-ce c‖))) := by
    have := d.continuous
    --> this : Continuous f
    refine tendsto_integral_filter_of_dominated_convergence _ (.of_forall fun _ => Measurable.aestronglyMeasurable (by unfold ro; fun_prop)) (ev.mono fun δ p => an.mono fun x h => ?_) (iN d c) (an.mono fun x h => ?_) <;> simp only [mul_one_div]
    --> δ : ℝ;  p : 0 < δ ∧ δ ≤ 1 / 64000000 ^ 2;  x : XX;  h : ∀ (i : Fin 16) (c : ℕ), 0 < ‖x i - ce c‖
    --> ⊢ ‖…‖ ≤ f x ^ 2 * ∑ x_1, ∑ x_2 ∈ range 10, ↑(ZZ x_2) / ‖x x_1 - ce x_2‖
    · rw [norm_of_nonneg (by unfold ro; positivity)]; gcongr; /-> i : Fin 16;  a✝¹ : i ∈ univ;  c : ℕ;  a✝ : c ∈ range 10  ⊢ 0 < ‖x i - ce c‖ -/ exacts [h _ _,rol p.1 _]
    --> x : XX;  h : ∀ (i : Fin 16) (c : ℕ), 0 < ‖x i - ce c‖
    --> ⊢ Tendsto (fun n => f x ^ 2 * ∑ i, ∑ c ∈ range 10, ↑(ZZ c) / ro n (x i - ce c)) (𝓝[>] 0) (𝓝 (f x ^ 2 * ∑ x_1, ∑ x_2 ∈ range 10, ↑(ZZ x_2) / ‖x x_1 - ce x_2‖))
    · refine (tendsto_finsetSum _ fun i _ => tendsto_finsetSum _ fun c _ => tendsto_const_nhds.div ?_ (h i c).ne').const_mul _
      --> i : Fin 16;  x✝¹ : i ∈ univ;  c : ℕ;  x✝ : c ∈ range 10
      --> ⊢ Tendsto (fun n => ro n (x i - ce c)) (𝓝[>] 0) (𝓝 ‖x i - ce c‖)
      exact (Continuous.tendsto' (by unfold ro; fun_prop) _ _ (by simp [ro])).mono_left nhdsWithin_le_nhds
  have E : Tendsto err (𝓝[>] 0) (𝓝 0) := (errc.tendsto' _ _ (by simp [err])).mono_left nhdsWithin_le_nhds
  have := le_of_tendsto (((E.const_mul 16).const_sub LB).add L) (ev.mono fun δ h => A δ h.1 h.2)
  --> this : LB - 16 * 0 + ∫ (x : Fin 16 → Space), f x ^ 2 * ∑ i, ∑ c ∈ range 10, ↑(ZZ c) * (1 / ‖x i - ce c‖) ≤ ((∫ (x : XX), kin f x) + ∫ (x : Fin 16 → Space), f x ^ 2 * Vee x) + NR
  have R := ((((HI.rf (ikin d c)).add (.rf (iee d c))).add (N.mul NR)).sub (.rf (iN d c))).cg (h:=fun x => kin f x+f x^2*Vt x) (fun x => by unfold Vt; ring) rfl
  --> R : HI (fun x => kin f x + f x ^ 2 * Vt x) (((∫ (x : XX), kin f x) + ∫ (x : XX), f x ^ 2 * Vee x) + NR * 1 - ∫ (x : XX), f x ^ 2 * ∑ i, ∑ c ∈ range 10, ↑(ZZ c) * (1 / ‖x i - ce c‖))
  rw [en_eq F,R.2]; /-> ⊢ LB ≤ ((∫ (x : XX), kin f x) + ∫ (x : XX), f x ^ 2 * Vee x) + NR * 1 - ∫ (x : XX), f x ^ 2 * ∑ i, ∑ c ∈ range 10, ↑(ZZ c) * (1 / ‖x i - ce c‖) -/ linarith
lemma both (F : Facts) (U : ∀ E, (∀ f, particles.IsState f → E≤ particles.energy f) → E≤ UB) : LB≤ quantity ∧ quantity≤ UB := by
  have b : ∀ e∈particles.energy '' {f | particles.IsState f}, LB≤ e := by rintro _ ⟨f,h,rfl⟩; /-> f : (Fin 16 → Space) → ℝ;  h : f ∈ {f | particles.IsState f}  ⊢ LB ≤ particles.energy f -/ exact lower F f h
  refine ⟨le_csInf ?_ b,U _ fun f h => csInf_le ⟨_,b⟩ ⟨f,h,rfl⟩⟩
  --> ⊢ (particles.energy '' {ψ | particles.IsState ψ}).Nonempty
  by_contra n
  --> n : ¬(particles.energy '' {ψ | particles.IsState ψ}).Nonempty  ⊢ False
  linarith [U (UB+1) fun f h => (n ⟨_,f,h,rfl⟩).elim]
end
theorem main : Facts → Claim (-173.40803) ∧ ¬Claim (-135.53914) :=
  fun F => by
    --> ⊢ Claim (-173.40803) ∧ ¬Claim (-135.53914)
    have b := both F fun _ h => upper F h
    --> b : Numerics.LB ≤ quantity ∧ quantity ≤ Numerics.UB
    have n := F.2.2.2.2.2.2.2.2.1
    --> n : -173.40803 ≤ Numerics.LB ∧ Numerics.UB < -135.53914
    exact ⟨n.1.trans b.1, not_le.2 (b.2.trans_lt n.2)⟩
```
